# The percolation threshold of a film of nanowires: a lower bound proved in Lean

## Problem

I want a rigorous lower bound on the density at which a random film of thin, straight wires starts to conduct, as in the transparent electrodes that are made from silver nanowires. The wires are line segments of length 1 in the plane, with independent, uniformly distributed centres and directions, and two are in contact if they cross. The percolation threshold is the largest number of wires per unit area below which the probability that two given wires in a large square are joined by a chain of contacts tends to 0 as the square grows. The known value, from my own Monte Carlo simulation, is 5.637.

## Result

The exact value is at least 2.962165. That is below the reference value by 47% of that value's size.

## The claim in Lean 4

```lean
import Mathlib

open MeasureTheory

abbrev Space := EuclideanSpace ℝ (Fin 2)

/-- The wires' angles are uniformly distributed between 0 and `spread` times π. -/
noncomputable def spread : ℝ := 1

/-- A wire of length 1 with its centre in a square of side `L`. The three numbers `u`, each between
0 and 1, give its centre and its angle. -/
noncomputable def wire (L : ℝ) (u : Fin 3 → ℝ) : Set Space :=
  let centre : Space := !₂[L * u 0, L * u 1]
  let angle := spread * Real.pi * u 2
  let half : Space := !₂[Real.cos angle / 2, Real.sin angle / 2]
  segment ℝ (centre - half) (centre + half)

/-- The probability that a chain of crossing wires joins the first two of `n + 2` random wires, in a
square where their density is `ρ`. -/
noncomputable def joined (ρ : ℝ) (n : ℕ) : ℝ :=
  let L := √((n + 2) / ρ)
  volume.real {u : Fin (n + 2) → Fin 3 → ℝ | u ∈ Set.Icc 0 1 ∧
    Relation.ReflTransGen (fun i j => (wire L (u i) ∩ wire L (u j)).Nonempty) 0 1}

/-- At every density below `bound`, no cluster holds a finite fraction of the wires. -/
def Claim (bound : ℝ) : Prop :=
  ∀ ρ : ℝ, 0 < ρ → ρ < bound → Filter.Tendsto (joined ρ) Filter.atTop (nhds 0)
```

## Numerical facts

These assertions were checked in ball arithmetic. The proof assumes them, as the proposition `Facts` about exact real numbers, with their definitions in the namespace `Numerics`. A body of `...` stands for an array in the certificate.

```python
# The finite facts behind the bound. solver/README.md explains the argument.
# Sizes are functions without arguments, so that the compiler sees them as constants.
bits = 64
def T() -> Nat: return 114
def J() -> Nat: return 114
def JH() -> Nat: return 57
def PS() -> Nat: return 160
def WX() -> Nat: return 4
def N() -> Nat: return 240
def NA() -> Nat: return 120
def NB() -> Nat: return 40
def NE() -> Nat: return 60
def NC() -> Nat: return 24
def KI() -> Nat: return 10
def KA() -> Nat: return 20
def RB() -> Nat: return 6
def RE() -> Nat: return 4
def QA() -> Nat: return 2
def RC() -> Nat: return 5
def RA() -> Nat: return 6
def RK() -> Nat: return 12
def ND() -> Nat: return 120
def PD() -> Nat: return 114
def NW() -> Nat: return 11
def RT() -> Nat: return 2
def CT() -> Nat: return 4
def CL() -> Nat: return 2
def CE() -> Nat: return 5
def WM() -> Nat: return 2048
def NL() -> Nat: return 32
def TA() -> Nat: return 0
def TE() -> Nat: return 0
def S() -> Nat: return 1048576
def Z() -> Nat: return 1073741824
def GS() -> Nat: return 512
def K() -> Nat: return 11
def NQ() -> Nat: return 1200
def DD() -> Nat: return 28800
def PH() -> Nat: return 80
def AH() -> Nat: return 60
def BH() -> Nat: return 20
def WS() -> Nat: return 262144
def LS() -> Nat: return 24576
def PM() -> Nat: return 10295
def UD() -> Nat: return 32212254720
def L0() -> Nat: return 20
def T0() -> Nat: return 29
def E0() -> Nat: return 12
def HM() -> Nat: return 43200
def BD() -> Nat: return 988753
def VD() -> Nat: return 8199226770647

# A junction of type j has an angle between lo(j) and lo(j) + wd(j), in units of pi / PS. The types that can follow it
# are nxt(j) + t for t < T, and wt(j) / WS bounds the integral of |sin| over the angles of a type.
def lo(j: Nat) -> Nat: ...
def wd(j: Nat) -> Nat: ...
def nxt(j: Nat) -> Nat: ...
def wt(j: Nat) -> Nat: ...
assert all(nxt(j) + T() <= J() and 0 < wt(j) and 0 < wd(j) and wd(j) <= WX() and lo(j) + wd(j) <= 4 * PS() and wd(J() - 1 - j) == wd(j) and lo(J() - 1 - j) + lo(j) + wd(j) == 5 * PS() for j in range(J()))
def used(j: Nat, i: Nat) -> Nat:
    return 1

assert lo(0) == 2 * PS() and all(nxt(j) == 0 and 2 * PS() <= lo(j) and lo(j) + wd(j) == (lo(j + 1) if j + 1 < J() else 3 * PS()) and
                               WS() * (cos(lo(j) * (pi / PS())) - cos((lo(j) + wd(j)) * (pi / PS()))) <= wt(j) for j in range(J()))

# ---- Geometry: which wires certainly cross. Signed numbers x are stored as at least S x + Z. ----
@table(2 * PS())
def sn(i: Nat) -> Real:
    return sin(i * (pi / PS()))

def fl(x: Real, b: Nat) -> Nat:
    return 0 if b == 0 else 2 ** (b - 1) + fl(x - 2 ** (b - 1), b - 1) if x > 2 ** (b - 1) else fl(x, b - 1)

@table(2 * PS(), 2 * PS())
def rat0(y: Nat, x: Nat) -> Nat:
    return 0 if y % PS() == 0 else fl(S() * sn(x) / sn(y) + Z() + 1.0137, 31)

assert all(y % PS() == 0 or S() * (sn(x) / sn(y)) + Z() <= rat0(y, x) for y in range(2 * PS()) for x in range(2 * PS()))

@table(12 * PS() * (10 * PS()))
def rat(i: Nat) -> Nat:
    return rat0(i // (10 * PS()) % (2 * PS()), i % (10 * PS()) % (2 * PS()))

# Unless it is 0, MG says that sin keeps its sign on a range, and pays for evaluating only at the corners of a box.
def MG(y: Nat, w: Nat) -> Nat: ...
assert all(MG(y, w) == 0 or all(S() * (pi / PS()) ** 2 / 7 <= MG(y, w) * ((1 if y < PS() else -1) * sn((y + d) % (2 * PS()))) for d in range(w + 1)) for y in range(2 * PS()) for w in range(3 * WX() + 1))

# Lengths are in units of 1 / DD. The first is between i and i + h, and the second between k and k + g.
def ub(p: Nat, q: Nat, i: Nat, h: Nat, k: Nat, g: Nat, o: Nat) -> Nat:
    return (i * p + k * q + h * (p - Z()) + g * (q - Z()) + o * (S() * DD())) - (i + k) * Z()

def up(x: Nat, n: Nat) -> Nat:
    return (x * n + (S() * DD() - 1)) // (S() * DD())

def ext(a: Nat, wa: Nat, b: Nat, wb: Nat, c: Nat, wc: Nat, s: Nat, i: Nat, h: Nat, r: Nat, k: Nat, g: Nat, o: Nat, mg: Nat) -> Nat:
    u = (a + b + c) * (10 * PS()) + (b + c + s * PS())
    v = (a + b + c) * (10 * PS()) + (c + r * PS())
    da = wa * (10 * PS())
    db = wb * (10 * PS())
    dc = wc * (10 * PS()) + wc
    def one(p: Nat, q: Nat) -> Nat:
        return i * p + k * q + h * (p - Z()) + g * (q - Z())
    def four(x: Nat, y: Nat) -> Nat:
        return max(max(one(rat(x), rat(y)), one(rat(x + da), rat(y + da))), max(one(rat(x + dc), rat(y + dc)), one(rat(x + da + dc), rat(y + da + dc))))
    return (max(four(u, v), four(u + db + wb, v + db)) + (wa * wa + wb * wb) * (i + h + (k + g)) * mg + o * (S() * DD())) - (i + k) * Z()

# A path turns by a, goes the first length, turns by b, goes the second length and turns by c. s and r are the signs of
# the lengths. These are bounds, in cells of 1 / n, on where its first and last lines meet.
def raw(m: Nat, a: Nat, wa: Nat, b: Nat, wb: Nat, c: Nat, wc: Nat, s: Nat, i: Nat, h: Nat, r: Nat, k: Nat, g: Nat, o: Nat) -> Nat:
    mg = MG((a + b + c) % (2 * PS()), wa + wb + wc)
    return ((2 * o + 2) * (S() * DD()) if mg == 0 else ext(a, wa, b, wb, c, wc, (s + m) % 2, i, h, (r + m) % 2, k, g, o, mg) if m < 2 else
            ext(c, wc, b, wb, a, wa, (r + (m + 1)) % 2, k, g, (s + (m + 1)) % 2, i, h, o, mg))

def edge(m: Nat, a: Nat, wa: Nat, b: Nat, wb: Nat, c: Nat, wc: Nat, s: Nat, i: Nat, h: Nat, r: Nat, k: Nat, g: Nat, o: Nat, n: Nat) -> Nat:
    return up(raw(m, a, wa, b, wb, c, wc, s, i, h, r, k, g, o), n)

def fold(i: Nat, h: Nat) -> Nat:
    return h - 1 - i if i < h else i - h

def side(i: Nat, h: Nat) -> Nat:
    return 1 if i < h else 0

def mirror(s: Nat, n: Nat, i: Nat) -> Nat:
    return i if s == 0 else n - 1 - i

def far(j: Nat) -> Nat:
    return 0 if j < JH() else 1

@table(JH(), T(), N(), 4)
def E1(j: Nat, t: Nat, l: Nat, m: Nat) -> Nat:
    return edge(m, 0, 0, lo(j), wd(j), lo(nxt(j) + t), wd(nxt(j) + t), 0, 0, 0, 0, (l + 1) * ND(), 0, 0, NA() if m < 2 else N())

# ---- The tangent lines that merge the parents of a wire, and what they cost in advance. ----
def beta(i: Nat) -> Nat: ...
def Gt(i: Nat) -> Nat: ...
def lev(i: Nat, p: Nat, q: Nat) -> Nat: ...
assert beta(0) == 0 and all(beta(min(i, k)) <= beta(k) for i in range(NL()) for k in range(NL()))
assert all(w * GS() <= Gt(i * WM() + w) or 0 < Gt(i * WM() + w) and real(w * GS()) - Gt(i * WM() + w) - Gt(i * WM() + w) * log(w * GS() / Gt(i * WM() + w)) <= beta(i) for i in range(NL()) for w in range(WM()))

@table(PS(), 2 * PD(), NQ())
def LV(i: Nat, p: Nat, q: Nat) -> Nat:
    return lev(i if side(p, PD()) == side(q, NQ() // 2) else PS() - 1 - i, fold(p, PD()), fold(q, NQ() // 2)) if p < 2 * PD() and q < NQ() else 0

assert all(LV(i, p, q) < NL() and LV(i, 2 * PD() - 1 - p, NQ() - 1 - q) == LV(i, p, q) and LV(PS() - 1 - i, 2 * PD() - 1 - p, q) == LV(i, p, q) for i in range(PS()) for p in range(2 * PD()) for q in range(NQ()))

def slot(w: Nat, i: Nat, p: Nat, q: Nat) -> Nat:
    return ((w * PS() + i) * (2 * PD()) + p) * NQ() + q

@table(NW(), PS(), 2 * PD(), NQ())
def least(w: Nat, i: Nat, p: Nat, q: Nat) -> Nat:
    return (0 if LV(i, p, q) == 0 or 2 * PD() <= p + w or NQ() <= q + 2 else min(LV(i, p, q), min(LV(i, p, q + 1), LV(i, p, q + 2))) if w == 0 else
            min(min(min(least(w - 1, i, p, q), least(w - 1, i, p, q + 2)), min(least(w - 1, i, p + 1, q), least(w - 1, i, p + 1, q + 2))),
                min(min(least(w - 1, (i + 1) % PS(), p, q), least(w - 1, (i + 1) % PS(), p, q + 2)), min(least(w - 1, (i + 1) % PS(), p + 1, q), least(w - 1, (i + 1) % PS(), p + 1, q + 2)))))

# A look-up is slow, so four numbers below 2^16 share a word.
def pack(a: Nat, b: Nat, c: Nat, d: Nat) -> Nat:
    return a + b * 65536 + c * 4294967296 + d * 281474976710656

def levels(w: Nat, i: Nat, p: Nat, q: Nat) -> Nat:
    return pack(least(w, i, p, q) * WM(), least(w, i, p, q + 1) * WM(), least(w, i, p, q + 2) * WM(), least(w, i, p, q + 3) * WM()) if q + 3 < NQ() else 0

@table(NW() * PS() * (2 * PD()) * NQ())
def Sm(x: Nat) -> Nat:
    return levels(x // NQ() // (2 * PD()) // PS(), x // NQ() // (2 * PD()) % PS(), x // NQ() % (2 * PD()), x % NQ())

assert all(Sm(q) == 0 for q in range(N()))

def SB(i: Nat, w: Nat) -> Nat: ...
def taylor(x: Real, r: Real) -> Real:
    return sin(x + r) + abs(cos(x + r)) * r + r * r / 2

assert all(S() * taylor(i * (pi / PS()), w * (pi / PS()) / 2) + Z() <= SB(i, w) for i in range(2 * PS()) for w in range(2 * WX() + 1))

def proj(j: Nat, j2: Nat, a: Nat, l: Nat, s: Nat, n: Nat) -> Nat:
    return up(ub(SB((lo(j) + lo(j2) + s * PH() + (1 - side(a, AH())) * PS()) % (2 * PS()), wd(j) + wd(j2)), SB((lo(j2) + s * PH()) % (2 * PS()), wd(j2)), fold(a, AH()) * (QA() * ND()), QA() * ND(), l * ND(), ND(), 2), n)

def pick(w: Nat, i: Nat, dm: Nat, tm: Nat) -> Nat:
    return slot(w, i % PS(), PD() + 2 * ND() - dm, 4 * N() - tm) if dm <= PD() + 2 * ND() and PD() + 2 * ND() - dm < 2 * PD() and w < NW() and tm <= 4 * N() else 0

def sbase(j: Nat, j2: Nat, a: Nat, l: Nat) -> Nat:
    dm = proj(j, j2, a, l, 0, ND())
    tm = proj(j, j2, a, l, 3, N())
    return pick(max(max(dm + proj(j, j2, a, l, 2, ND()) - (4 * ND() + 1), (tm + proj(j, j2, a, l, 1, N()) - (4 * N() + 1)) // RT()), wd(j) + wd(j2) - 1), lo(j) + lo(j2), dm, tm)

@table(PS(), 2 * PD(), 4)
def E4(i: Nat, p: Nat, m: Nat) -> Nat:
    return edge(m, 0, 0, i + PH(), 1, 3 * PH(), 0, 0, 0, 0, side(p, PD()), fold(p, PD()) * N(), N(), 0 if m < 2 else 2, 2 if m < 2 else N())

def owed(i: Nat, p: Nat, q: Nat) -> Nat:
    return 0 if E4(i, p, 0) <= 1 and E4(i, p, 1) <= 1 and E4(i, p, 2) <= q and q + E4(i, p, 3) < NQ() else beta(LV(i, p, q))

@table(PS(), 2 * PD(), NQ() + 1)
def PP(i: Nat, p: Nat, q: Nat) -> Nat:
    return 0 if q == 0 else PP(i, p, q - 1) + owed(i, p, q - 1)

def E3(j: Nat, e: Nat, i: Nat, p: Nat, m: Nat) -> Nat:
    return edge(m, lo(j), wd(j), i + PH(), 1, 3 * PH(), 0, side(e, BH()), fold(e, BH()) * (RB() * ND()), RB() * ND(), side(p, PD()), fold(p, PD()) * N(), N(), 0 if m < 2 else 2, NC() if m < 2 else N())

def pre(j: Nat, c: Nat, e: Nat) -> Nat: ...
def prepaid(j: Nat, e: Nat) -> Nat:
    @table(PS(), 2 * PD(), 4)
    def E(i: Nat, p: Nat, m: Nat) -> Nat:
        return 0 if used(j, i) == 0 else E3(j, e, i, p, m)
    return 1 if all(sum(0 if used(j, i) == 0 else sum(PP(i, p, NQ()) - (PP(i, p, NQ() - E(i, p, 3)) - PP(i, p, min(NQ(), E(i, p, 2))) if E(i, p, 0) <= c and c + E(i, p, 1) < NC() else 0)
                        for p in range(2 * PD())) for i in range(PS())) <= pre(j, c, e) for c in range(NC())) else 0

assert all(prepaid(j, e) == 1 for j in range(JH()) for e in range(NB()))

# ---- The value V of a pair of wires, and the part U of it that each position on the second wire carries. ----
def V(i: Nat) -> Nat: ...
def dU(i: Nat) -> Nat: ...
assert all(V(i) < WM() for i in range(K() * J() * N()))

@table(JH() * NA() * K() * N())
def Uf(i: Nat) -> Nat:
    return (dU(i) + (0 if i == 0 else Uf(i - 1)) + 65408) % 65536

def U(j: Nat, a: Nat, k: Nat, l: Nat) -> Nat:
    return Uf(((j * K() + k) * N() + l) * NA() + a)

def dip(a: Nat) -> Nat: ...
def mix(a: Nat, x: Nat, y: Nat) -> Nat:
    return (1024 - dip(a)) * ((2 * RK() - (2 * (a % RK()) + 1)) * x + (2 * (a % RK()) + 1) * y)

def value(a: Nat, j: Nat, e: Nat) -> Nat:
    return mix(a, V((a // RK() * J() + j) * N() + e), V(((a // RK() + 1) * J() + j) * N() + e))

@table(JH(), NA(), N() + 1)
def arm(j: Nat, a: Nat, m: Nat) -> Nat:
    return sum(mix((m - 1 - l) // QA(), U(j, a, (m - 1 - l) // QA() // RK(), l), U(j, a, (m - 1 - l) // QA() // RK() + 1, l)) for l in range(m))

def need(j: Nat, a: Nat, e: Nat, m: Nat) -> Real:
    return real(pre(j, a // RC(), e // RB())) * PM() * LS() + real(UD()) * (arm(j, a, m) + arm(j, NA() - 1 - a, N() - m))

assert all(need(mirror(far(j), J(), j), mirror(far(j), NA(), a), e, e + d) < real(VD()) * value(a, j, e) for j in range(J()) for a in range(NA()) for e in range(N()) for d in range(2))

# ---- The floor under the values of the children. The proof uses only that its three lanes don't overflow. ----
def B0(i: Nat) -> Nat: ...
def mar(l: Nat, i: Nat) -> Nat: ...
def pt(l: Nat, q: Nat) -> Nat: ...
def om(i: Nat) -> Nat: ...
def oml(i: Nat) -> Nat: ...
def rot(j: Nat, t: Nat) -> Nat: ...

def covers(x: Nat, y: Nat, i: Nat, r: Nat, tenths: Nat) -> Nat:
    return 1 if 10 * (min(y, i * r + r) - max(x, i * r)) > tenths * r else 0

@table(JH(), NB(), T(), KA())
def mid(j: Nat, l: Nat, t: Nat, k: Nat) -> Nat:
    return 2 * sbase(j, nxt(j) + t, k * RA() + RA() // 2, l * RB() + RB() // 2) + covers(E1(j, t, l * RB() + RB() // 2, 0), NA() - E1(j, t, l * RB() + RB() // 2, 1), k, RA(), TA())

@table(NB(), J(), NE(), 3)
def vmid(l: Nat, j: Nat, e: Nat, q: Nat) -> Nat:
    return value(pt(l, q), j, e * RE() + RE() // 2) // LS()

def floorAt(j: Nat, l: Nat, t: Nat, e: Nat, k: Nat) -> Nat:
    s = Sm(mid(j, l, t, k) // 2 + e * RE() + RE() // 2) % 65536
    b = (((j // CT() * L0() + l // CL()) * T0() + t // CT()) * E0() + e // CE()) * (3 * KA()) + k
    j2 = nxt(j) + t
    g0 = Gt(s + (vmid(l, j2, e, 0) - 8 * B0(b))) // 128
    g1 = Gt(s + (vmid(l, j2, e, 1) - 8 * B0(b + KA()))) // 128
    g2 = Gt(s + (vmid(l, j2, e, 2) - 8 * B0(b + 2 * KA()))) // 128
    c0 = 2667 * g1 - 833 * (g0 + g2)
    c1 = 2145 * g0 + 855 * g2 - 2800 * g1
    c2 = 855 * g0 + 2145 * g2 - 2800 * g1
    f = (0 if mid(j, l, t, k) % 2 == 1 and covers(E1(j, t, l * RB() + RB() // 2, 2), N() - E1(j, t, l * RB() + RB() // 2, 3), e, RE(), TE()) == 1 else
         (5 * g0 + 8 * g1 + 5 * g2) * (mar(l, s // WM()) * wt(j2) * 5242880 // HM()) // (78 * c0 + 30 * (c1 + c2) + 1))
    return (c0 * f + 1073741824) // 2147483648 + (c1 * f + 1073741824) // 2147483648 * 2097152 + (c2 * f + 1073741824) // 2147483648 * 4398046511104

def rise(i: Nat) -> Nat:
    return floorAt(i // KA() // T() // (NE() + 1) // NB(), i // KA() // T() // (NE() + 1) % NB(), i // KA() % T(), i // KA() // T() % (NE() + 1) - 1, i % KA())

@table(JH() * NB() * T() * (NE() + 1) * KA())
def Hp(i: Nat) -> Nat:
    return 0 if i == 0 else 0 if i // KA() // T() % (NE() + 1) == 0 else Hp(i - 1 - (T() * KA() - 1)) + rise(i)

def addr(j: Nat, l: Nat, t: Nat, e: Nat) -> Nat:
    return (((j * NB() + l) * (NE() + 1) + e) * T() + t) * KA()

def H(j: Nat, l: Nat, k: Nat, t: Nat, e: Nat) -> Nat:
    return Hp(addr(j, l, t, e + 1) + k) - Hp(addr(j, l, t, e) + k)

assert all(Hp(addr(j, l, t, e) + k) <= Hp(addr(j, l, t, e + 1) + k) for j in range(JH()) for l in range(NB()) for t in range(T()) for e in range(NE()) for k in range(KA()))
assert all(sum(H(j, l, k, t, e) % 2097152 for t in range(T()) for e in range(NE())) < 2097152 and
           sum(H(j, l, k, t, e) // 2097152 % 2097152 for t in range(T()) for e in range(NE())) < 2097152 for j in range(JH()) for l in range(NB()) for k in range(KA()))

def dot(l: Nat, k: Nat, x: Nat) -> Nat:
    return om((l * K() + k) * 3) * (x % 2097152) + om((l * K() + k) * 3 + 1) * (x // 2097152 % 2097152) + om((l * K() + k) * 3 + 2) * (x // 4398046511104)

def share(n: Nat, l: Nat, i: Nat) -> Nat:
    return oml(n * NB() + l) // 65536 ** i % 65536 if l < n else 0

def omix(l: Nat, i: Nat, a: Nat) -> Nat:
    return mix(a, om((l * K() + a // RK()) * 3 + i), om((l * K() + (a // RK() + 1)) * 3 + i))

assert all(LS() * ((RB() - q) * share(n, l, i) + q * share(n + 1, l, i)) <= sum(omix(l, i, (n * RB() + q - 1 - (l * RB() + x)) // QA()) if l * RB() + x < n * RB() + q else 0 for x in range(RB()))
           for n in range(NB()) for q in range(RB() + 1) for l in range(NB()) for i in range(3))

# Where the lines meet is linear in the position l, so three positions are enough.
def node2(j: Nat, j2: Nat, s: Nat, x: Nat, t: Nat, m: Nat, q: Nat) -> Nat:
    return raw(m, lo(j), wd(j), lo(j2), wd(j2), lo(nxt(j2) + t), wd(nxt(j2) + t), s, x * (RB() * ND()), RB() * ND(), 0, q * BH() * (RB() * ND()), RB() * ND(), 64)

def chord(l: Nat, u: Nat, v: Nat, n: Nat) -> Nat:
    return (((BH() - l % BH()) * u + l % BH() * v - 64 * (BH() * (S() * DD()))) * n + (BH() * (S() * DD()) - 1)) // (BH() * (S() * DD()))

def knots(x: Nat) -> Nat:
    return (N() - 1 - x * RB()) // QA() // RK() + 1

def inside(g: Nat, c: Nat) -> Nat:
    return 1 if g % 256 <= c and c < g // 256 % 256 else 0

def part(b: Nat, g: Nat) -> Nat:
    return Hp(b + g // 1099511627776) - Hp(b + g // 65536 % 16777216)

def weigh(o: Nat, r: Nat) -> Nat:
    return o % 65536 * (r % 2097152 // 8) + o // 65536 % 65536 * (r // 2097152 % 2097152 // 8) + o // 4294967296 % 65536 * (r // 4398046511104 // 8)

def quad(z: Nat, h: Nat, e0: Nat, e1: Nat) -> Nat:
    return ((h if e0 <= 0 and 0 < e1 else max(Gt(z % 65536), h)) + (h if e0 <= 1 and 1 < e1 else max(Gt(z // 65536 % 65536), h)) +
            (h if e0 <= 2 and 2 < e1 else max(Gt(z // 4294967296 % 65536), h)) + (h if e0 <= 3 and 3 < e1 else max(Gt(z // 281474976710656), h)))

def first(z: Nat) -> Nat:
    return (z // 1024 // (z % 1024) + 1 - z % 1024) // 2

# Only a hint: the number and the sum of the positions l at which one corner of the cell could be blocked.
def hint(a: Nat, b: Nat, c: Nat, s: Nat, x: Nat) -> Nat:
    y = (a + b + c) * (10 * PS())
    p = x * rat(y + b + c + s * PS()) + (NB() + 1) * S()
    q = x * rat(y + a + s * PS()) + (NB() + 1) * S()
    dp = rat(y + c)
    dq = rat(y + a + b)
    z = sum(2048 * l + 1 if (x + l) * Z() <= min(p + l * dp, q + l * dq) and max(p + l * dp, q + l * dq) <= (x + l) * Z() + 2 * (NB() + 1) * S() else 0 for l in range(NB()))
    return (first(z) + z % 1024) * 256 + first(z)

# The cells of the first wire's offset that block a line, and the addresses of the ends of its blocked part, or else 0.
def shade(t: Nat, x0: Nat, x1: Nat, x2: Nat, x3: Nat) -> Nat:
    return addr(0, 0, t, NE() - x3) * 1099511627776 + addr(0, 0, t, x2) * 65536 + (NC() - x1) * 256 + x0 if x0 + x1 < NC() and x2 + x3 < NE() else 0

# ---- The main check, for one type j of the first junction and one coarse distance x to the second. ----
def task(j: Nat, x: Nat) -> Nat:
    kn = knots(x)
    j0 = nxt(j)
    # A row is (t * 2 + s) * NB + l: the second junction, the arm of the third wire and a position on it.
    @table(T() * 2 * T())
    def maybe(y: Nat) -> Nat:
        j2 = j0 + y // T() // 2
        return hint(lo(mirror(far(j2), J(), j)), lo(mirror(far(j2), J(), j2)), lo(nxt(mirror(far(j2), J(), j2)) + (rot(j, y // T() // 2) + y % T()) % T()), (y // T() % 2 + far(j2)) % 2, x)
    def nodeAt(t: Nat, s: Nat, i: Nat, m: Nat, q: Nat) -> Nat:
        return node2(mirror(far(j0 + t), J(), j), mirror(far(j0 + t), J(), j0 + t), (s + far(j0 + t)) % 2, x, (rot(j, t) + i) % T(), m, q)
    @table(T() * 2 * T() * 4 * 3)
    def ND2(y: Nat) -> Nat:
        return nodeAt(y // 3 // 4 // T() // 2, y // 3 // 4 // T() % 2, y // 3 // 4 % T(), y // 3 % 4, y % 3)
    def edgeAt(y: Nat, l: Nat, n: Nat) -> Nat:
        return chord(l, ND2(y * 3 + l // BH()), ND2(y * 3 + (l // BH() + 1)), n)
    def shadeAt(t: Nat, s: Nat, l: Nat, i: Nat) -> Nat:
        y = (t * 2 + s) * T() + i
        return (0 if inside(maybe(y), l) == 0 else
                shade((rot(j, t) + i) % T(), edgeAt(y * 4 + 0, l, NC()), edgeAt(y * 4 + 1, l, NC()), edgeAt(y * 4 + 2, l, NE()), edgeAt(y * 4 + 3, l, NE())))
    @table(T() * 2 * NB() * T())
    def geo(q: Nat) -> Nat:
        return shadeAt(q // T() // NB() // 2, q // T() // NB() % 2, q // T() % NB(), q % T())
    # The lines that count are nearly always consecutive. Their number and the sum of their indices say where.
    @table(T() * 2 * NB())
    def wide(row: Nat) -> Nat:
        z = sum(0 if geo(row * T() + i) == 0 else 2048 * i + 1 for i in range(T()))
        st = first(z)
        return st * 1024 + z % 1024 if st + z % 1024 <= T() and sum(1 if geo(row * T() + st + i) == 0 else 0 for i in range(z % 1024)) == 0 else T()
    def checked(b: Nat, c: Nat, st: Nat, n: Nat) -> Nat:
        return st * 1024 + n if st + n <= T() and sum(1 - inside(geo(b + (st + i)), c) for i in range(n)) == 0 else 1023
    def window(row: Nat, c: Nat) -> Nat:
        s0 = wide(row) // 1024
        b = row * T() + s0
        z = sum((2048 * (s0 + i) + 1) * inside(geo(b + i), c) for i in range(wide(row) % 1024))
        return checked(row * T(), c, first(z), z % 1024)
    @table(T() * 2 * NB() * NC())
    def win(y: Nat) -> Nat:
        return window(y // NC(), mirror(y // NC() // NB() % 2, NC(), y % NC()))
    def run(b: Nat, st: Nat, n: Nat) -> Nat:
        return sum(part(b, geo(st + i)) for i in range(n))
    @table(T() * 2 * NB() * KA())
    def base(y: Nat) -> Nat:
        j2 = j0 + y // KA() // NB() // 2
        return addr(mirror(far(j2), J(), j2), y // KA() % NB(), 0, 0) + mirror((y // KA() // NB() % 2 + far(j2)) % 2, KA(), y % KA())
    # Four neighbouring windows share most of their lines.
    def overlap(v: Nat, w: Nat) -> Nat:
        return 0 if v == 1023 or w == 1023 else max(v // 1024, w // 1024) * 1024 + (min(v // 1024 + v % 1024, w // 1024 + w % 1024) - max(v // 1024, w // 1024))
    @table(T() * 2 * NB() * NC() // 4)
    def core(y: Nat) -> Nat:
        return overlap(win(4 * y), win(4 * y + 3))
    @table(T() * 2 * NB() * NC() // 4 * KA())
    def R0(y: Nat) -> Nat:
        return 0 if 2 * kn <= y % KA() else run(base(y // KA() * 4 // NC() * KA() + y % KA()), y // KA() * 4 // NC() * T() + core(y // KA()) // 1024, core(y // KA()) % 1024)
    def blocked(b: Nat, y: Nat, k: Nat, w: Nat, v: Nat) -> Nat:
        q = y // NC() * T()
        return (sum(part(b, geo(q + i)) * inside(geo(q + i), mirror(y // NC() // NB() % 2, NC(), y % NC())) for i in range(T())) if w == 1023 else
                run(b, q + w // 1024, v // 1024 - w // 1024) + R0(y // 4 * KA() + k) + run(b, q + (v // 1024 + v % 1024), w // 1024 + w % 1024 - (v // 1024 + v % 1024))
                if w // 1024 <= v // 1024 and v // 1024 + v % 1024 <= w // 1024 + w % 1024 else run(b, q + w // 1024, w % 1024))
    @table(T() * 2 * NB() * NC() * KA())
    def R(y: Nat) -> Nat:
        return 0 if 2 * kn <= y % KA() or win(y // KA()) == 0 else blocked(base(y // KA() // NC() * KA() + y % KA()), y // KA(), y % KA(), win(y // KA()), core(y // KA() // 4))
    # Only a hint: the rows of an arm after these are empty.
    @table(T() * 2 * NC())
    def reach(y: Nat) -> Nat:
        z = sum(0 if win((y // NC() * NB() + l) * NC() + y % NC()) == 0 else 2 ** l for l in range(NB()))
        return sum(1 if 2 ** l <= z else 0 for l in range(NB()))
    def along(u: Nat, c: Nat, k: Nat, n: Nat) -> Nat:
        o = n * NB()
        b = (u * NB() * NC() + c) * KA() + k
        return sum(weigh(oml(o + l), R(b + l * (NC() * KA()))) for l in range(min(n, reach(u * NC() + c))))
    def both(t: Nat, n: Nat, c: Nat, k: Nat) -> Nat:
        return (along(t * 2 + 0, c, k, n) + along(t * 2 + 1, c, k, NB() - n)) // BD()
    # The rebate, first for classes of the offset of the second wire, and then as a piecewise linear function of it.
    @table(T() * (NB() + 1) * NC() * KA())
    def BT(y: Nat) -> Nat:
        return 0 if 2 * kn <= y % KA() else both(y // KA() // NC() // (NB() + 1), y // KA() // NC() % (NB() + 1), y // KA() % NC(), y % KA())
    def fitted(y: Nat, k: Nat) -> Nat:
        def node(m: Nat) -> Nat:
            return min(BT(y * KA() + (min(m, 2 * kn) - 1)), BT(y * KA() + min(m, 2 * kn - 1)))
        here = node(2 * k)
        left = node(2 * k - 1)
        right = node(2 * k + 1)
        return min(here - max((node(2 * k - 2) + here + 1) // 2 - left, (here + node(2 * k + 2) + 1) // 2 - right), 2 * min(left, right))
    @table(T() * (NB() + 1) * NC() * K())
    def BK(y: Nat) -> Nat:
        return 0 if kn < y % K() else fitted(y // K(), y % K())
    @table(NA() * RB() * T())
    def SX(y: Nat) -> Nat:
        return sbase(j, j0 + y % T(), y // T() // RB(), x * RB() + y // T() % RB())
    @table(T())
    def inv(t: Nat) -> Nat:
        return HM() * 4096 // wt(j0 + t) + 1
    def knot(k: Nat) -> Nat:
        @table(KA() * T() * NE())
        def HH(y: Nat) -> Nat:
            return (dot(x, k, H(j, x, y // NE() // T(), y // NE() % T(), y % NE())) * inv(y // NE() % T()) + 4095) // 4096
        def offset(c: Nat) -> Nat:
            def less(t: Nat, e: Nat) -> Nat:
                b0 = BK(((t * (NB() + 1) + e // RB()) * NC() + c) * K() + k)
                b1 = BK(((t * (NB() + 1) + (e // RB() + 1)) * NC() + c) * K() + k)
                return V((k * J() + (j0 + t)) * N() + e) - ((RB() - 1 - e % RB()) * b0 + e % RB() * b1 + min(b0, b1)) // RB()
            def lessAt(t: Nat, e: Nat) -> Nat:
                return pack(less(t, 4 * e), less(t, 4 * e + 1), less(t, 4 * e + 2), less(t, 4 * e + 3))
            @table(T() * NE())
            def W(y: Nat) -> Nat:
                return lessAt(y // NE(), y % NE())
            def line(a: Nat, i: Nat, t: Nat) -> Nat:
                s = SX((a * RB() + i) * T() + t)
                w = t * NE()
                h = (a // RA() * T() + t) * NE()
                e0 = E1(j, t, x * RB() + i, 2)
                e1 = N() - E1(j, t, x * RB() + i, 3) if E1(j, t, x * RB() + i, 0) <= a and a + E1(j, t, x * RB() + i, 1) < NA() else 0
                return sum(quad(Sm(s + 4 * e) + W(w + e), HH(h + e), e0 - 4 * e, e1 - 4 * e) for e in range(NE()))
            return 1 if all(sum(wt(j0 + t) * line(c * RC() + a, i, t) for t in range(T())) <= UD() * U(j, c * RC() + a, k, x * RB() + i) for a in range(RC()) for i in range(RB())) else 0
        return 1 if all(offset(c) == 1 for c in range(NC())) else 0
    return 1 if (all(BK(y * K() + (k + 1) // 2) <= BT(y * KA() + k) and BK(y * K() + k // 2) + BK(y * K() + (k // 2 + 1)) <= 2 * BT(y * KA() + k) for y in range(T() * (NB() + 1) * NC()) for k in range(2 * kn))
                 and all(knot(k) == 1 for k in range(kn + 1))) else 0

assert all(task(y // NB(), y % NB()) == 1 for y in range(JH() * NB()))
assert pi / PS() * WS() * N() <= PM() * ND()
assert 2.962165 * (VD() + 1) <= N() * N() * WS() * GS() * (1 / 1 * pi)
```

The certificate's arrays, by value or by size: lo: 114; wd: 114; nxt: 114; wt: 114; beta: 32; Gt: 67584; lev: 160 × 114 × 600; SB: 320 × 9; MG: 320 × 13; pre: 57 × 24 × 40; V: 300960; dU: 18057600; B0: 6264000; mar: 40 × 32; pt: 40 × 3; dip: 120; om: 1320; oml: 1640; rot: 57 × 114.

## Proof

Comments that start with `-->` or `/->` are Lean's own output: what is new in the first goal and its hypotheses before the next tactic, apart from very long entries. In them, … is a subterm that hasn't changed since that goal or hypothesis was last shown.

```lean
/-! # From a supersolution to the absence of percolation, for any symmetric relation -/
noncomputable section
namespace Sticks
open Set
open scoped ENNReal
variable {Ω : Type} [MeasurableSpace Ω] (N : Ω → Set Ω) {m : ℕ}

/-- The canonical path goes on from `z` for `D` steps, or meets the target `t` before that. -/
def Ev (t : Fin m) (ω : Fin m → Ω) : ℕ → Finset (Fin m) → (Fin m → Set Ω) → Set Ω → Set Ω → Ω → Fin m → Prop
  | 0, I, B, _, _, _, _ => ∀ k ∈ I, ω k ∉ B k
  | D + 1, I, B, A, F, z, l => ω t ∈ N z ∨ ∃ j ∈ I, ω j ∈ N z \ F ∧
      Ev t ω D (I.erase j) (fun k => B k ∪ {b | k < l ∧ b ∈ A ∩ N (ω j)}) (N z \ F) (F ∪ N z) (ω j) j

def Reach (t : Fin m) (ω : Fin m → Ω) : ℕ → Fin m → Prop
  | 0, i => i = t
  | k + 1, i => Reach t ω k i ∨ ∃ j, ω j ∈ N (ω i) ∧ Reach t ω k j

lemma ev_of_reach (hs : ∀ a b, a ∈ N b → b ∈ N a) (t : Fin m) (ω : Fin m → Ω) (D : ℕ) :
    ∀ k I B A F l, Reach N t ω (k + 1) l → ¬Reach N t ω k l → (∀ i, ω i ∈ F → ¬Reach N t ω k i) →
    (∀ i < l, ω i ∈ A → ¬Reach N t ω (k + 1) i) → (∀ i, i ≠ t → Reach N t ω k i → i ∈ I) →
    (∀ i, ω i ∉ B i) → Ev N t ω D I B A F (ω l) l := by
  induction D with
  --> ⊢ ∀ (k : ℕ) (I : Finset (Fin m)) (B : Fin m → Set Ω) (A F : Set Ω) (l : Fin m), Reach N t ω (k + 1) l → ¬Reach N t ω k l → … → … → … → (∀ (i : Fin m), ω i ∉ B i) → Ev N t ω 0 I B A F (ω l) l
  | zero => intro k I B A F l _ _ _ _ _ h i _; /-> k : ℕ;  I : Finset (Fin m);  B : Fin m → Set Ω;  A F : Set Ω;  l : Fin m;  a✝⁵ : Reach N t ω (k + 1) l;  a✝⁴ : ¬Reach N t ω k l;  a✝³ : ∀ (i : Fin m), ω i ∈ F → ¬Reach N t ω k i;  a✝² : ∀ i < l, ω i ∈ A → ¬Reach N t ω (k + 1) i;  a✝¹ : ∀ (i : Fin m), i ≠ t → Reach N t ω k i → i ∈ I;  h : ∀ (i : Fin m), ω i ∉ B i;  i : Fin m;  a✝ : i ∈ I  ⊢ ω i ∉ B i -/ exact h i
  | succ D ih =>
    --> ih : ∀ (k : ℕ) (I : Finset (Fin m)) (B : Fin m → Set Ω) (A F : Set Ω) (l : Fin m), Reach N t ω (k + 1) l → ¬Reach N t ω k l → (∀ (i : Fin m), ω i ∈ F → ¬Reach N t ω k i) → (∀ i < l, ω i ∈ A → ¬Reach N t ω (k + 1) i) → (∀ (i : Fin m), i ≠ t → Reach N t ω k i → i ∈ I) → (∀ (i : Fin m), ω i ∉ B i) → Ev N t ω D I B A F (ω l) l
    --> ⊢ ∀ (k : ℕ) (I : Finset (Fin m)) (B : Fin m → Set Ω) (A F : Set Ω) (l : Fin m), Reach N t ω (k + 1) l → ¬Reach N t ω k l → … → … → … → (∀ (i : Fin m), ω i ∉ B i) → Ev N t ω (D + 1) I B A F (ω l) l
    intro k I B A F l h1 h2 hF hA hI hB
    --> k : ℕ;  I : Finset (Fin m);  B : Fin m → Set Ω;  A F : Set Ω;  l : Fin m;  h1 : Reach N t ω (k + 1) l
    --> h2 : ¬Reach N t ω k l;  hF : ∀ (i : Fin m), ω i ∈ F → ¬Reach N t ω k i
    --> hA : ∀ i < l, ω i ∈ A → ¬Reach N t ω (k + 1) i;  hI : ∀ (i : Fin m), i ≠ t → Reach N t ω k i → i ∈ I
    --> hB : ∀ (i : Fin m), ω i ∉ B i
    obtain ⟨j, ⟨hj, hr⟩, hmin⟩ := wellFounded_lt.has_min {j | ω j ∈ N (ω l) ∧ Reach N t ω k j} (Or.resolve_left h1 h2)
    --> j : Fin m;  hmin : ∀ x ∈ {j | ω j ∈ N (ω l) ∧ Reach N t ω k j}, ¬x < j;  hj : ω j ∈ N (ω l)
    --> hr : Reach N t ω k j
    by_cases ht : j = t
    --> ht : j = t
    · exact Or.inl (ht ▸ hj)
    --> ht : ¬j = t
    cases k with
    --> h1 : Reach N t ω (0 + 1) l;  h2 : ¬Reach N t ω 0 l;  hF : ∀ (i : Fin m), ω i ∈ F → ¬Reach N t ω 0 i
    --> hA : ∀ i < l, ω i ∈ A → ¬Reach N t ω (0 + 1) i;  hI : ∀ (i : Fin m), i ≠ t → Reach N t ω 0 i → i ∈ I
    --> hmin : ∀ x ∈ {j | ω j ∈ N (ω l) ∧ Reach N t ω 0 j}, ¬x < j;  hr : Reach N t ω 0 j
    | zero => exact absurd hr ht
    | succ k =>
      --> h1 : Reach N t ω (k + 1 + 1) l;  h2 : ¬Reach N t ω (k + 1) l
      --> hF : ∀ (i : Fin m), ω i ∈ F → ¬Reach N t ω (k + 1) i
      --> hA : ∀ i < l, ω i ∈ A → ¬Reach N t ω (k + 1 + 1) i
      --> hI : ∀ (i : Fin m), i ≠ t → Reach N t ω (k + 1) i → i ∈ I
      --> hmin : ∀ x ∈ {j | ω j ∈ N (ω l) ∧ Reach N t ω (k + 1) j}, ¬x < j;  hr : Reach N t ω (k + 1) j
      refine Or.inr ⟨j, hI j ht hr, ⟨hj, fun h => hF j h hr⟩, ih k _ _ _ _ _ hr (fun h => h2 (Or.inr ⟨j, hj, h⟩)) ?_ ?_ ?_ ?_⟩
      --> ⊢ ∀ (i : Fin m), ω i ∈ F ∪ N (ω l) → ¬Reach N t ω k i
      · rintro i (h | h) hi
        --> i : Fin m;  h : ω i ∈ F;  hi : Reach N t ω k i  ⊢ False
        · exact hF i h (Or.inl hi)
        --> i : Fin m;  h : ω i ∈ N (ω l);  hi : Reach N t ω k i  ⊢ False
        · exact h2 (Or.inr ⟨i, h, hi⟩)
      --> ⊢ ∀ i < j, ω i ∈ N (ω l) \ F → ¬Reach N t ω (k + 1) i
      · exact fun i hi h h' => hmin i ⟨h.1, h'⟩ hi
      --> ⊢ ∀ (i : Fin m), i ≠ t → Reach N t ω k i → i ∈ I.erase j
      · exact fun i hi h => Finset.mem_erase.2 ⟨fun e => h2 (Or.inr ⟨j, hj, e ▸ h⟩), hI i hi (Or.inl h)⟩
      --> ⊢ ∀ (i : Fin m), ω i ∉ B i ∪ {b | i < l ∧ b ∈ A ∩ N (ω j)}
      · rintro i (h | ⟨hi, h, h'⟩)
        --> i : Fin m;  h : ω i ∈ B i  ⊢ False
        · exact hB i h
        --> i : Fin m;  hi : i < l;  h : ω i ∈ A;  h' : ω i ∈ N (ω j)  ⊢ False
        · exact hA i hi h (Or.inr ⟨j, hs _ _ h', hr⟩)

lemma ev_of_joined (hs : ∀ a b, a ∈ N b → b ∈ N a) (s t : Fin m) (hst : s ≠ t) (ω : Fin m → Ω) (D : ℕ)
    (h : Relation.ReflTransGen (fun i j => ω j ∈ N (ω i)) s t) : Ev N t ω D {s, t}ᶜ (fun _ => ∅) ∅ ∅ (ω s) s := by
  have : ∃ k, Reach N t ω k s := by
    clear hst
    induction h using Relation.ReflTransGen.head_induction_on with
    --> ⊢ ∃ k, Reach N t ω k t
    | refl => exact ⟨0, rfl⟩
    --> h : ω c✝ ∈ N (ω a✝);  h✝ : Relation.ReflTransGen (fun i j => ω j ∈ N (ω i)) c✝ t
    --> ih : ∃ k, Reach N t ω k c✝  ⊢ ∃ k, Reach N t ω k a✝
    | head h _ ih => obtain ⟨k, hk⟩ := ih; /-> k : ℕ;  hk : Reach N t ω k c✝ -/ exact ⟨k + 1, Or.inr ⟨_, h, hk⟩⟩
  obtain ⟨k, h1, h2⟩ := Nat.exists_not_and_succ_of_not_zero_of_exists (p := fun k => Reach N t ω k s) hst this
  --> k : ℕ;  h1 : ¬Reach N t ω k s;  h2 : Reach N t ω (k + 1) s
  refine ev_of_reach N hs t ω D k _ _ _ _ _ h2 h1 (by simp) (by simp) (fun i hi h => ?_) (by simp)
  --> i : Fin m;  hi : i ≠ t;  h : Reach N t ω k i  ⊢ i ∈ {s, t}ᶜ
  have : i ≠ s := fun e => h1 (e ▸ h)
  simp [*]

lemma ev_congr (t : Fin m) (ω ω' : Fin m → Ω) (ht : ω t = ω' t) (D : ℕ) :
    ∀ I B A F z l, (∀ k ∈ I, ω k = ω' k) → Ev N t ω D I B A F z l → Ev N t ω' D I B A F z l := by
  induction D with
  --> ⊢ ∀ (I : Finset (Fin m)) (B : Fin m → Set Ω) (A F : Set Ω) (z : Ω) (l : Fin m), (∀ k ∈ I, ω k = ω' k) → Ev N t ω 0 I B A F z l → Ev N t ω' 0 I B A F z l
  | zero => intro I B A F z l h e k hk; /-> I : Finset (Fin m);  B : Fin m → Set Ω;  A F : Set Ω;  z : Ω;  l : Fin m;  h : ∀ k ∈ I, ω k = ω' k;  e : Ev N t ω 0 I B A F z l;  k : Fin m;  hk : k ∈ I  ⊢ ω' k ∉ B k -/ exact h k hk ▸ e k hk
  | succ D ih =>
    --> ih : ∀ (I : Finset (Fin m)) (B : Fin m → Set Ω) (A F : Set Ω) (z : Ω) (l : Fin m), (∀ k ∈ I, ω k = ω' k) → Ev N t ω D I B A F z l → Ev N t ω' D I B A F z l
    --> ⊢ ∀ (I : Finset (Fin m)) (B : Fin m → Set Ω) (A F : Set Ω) (z : Ω) (l : Fin m), (∀ k ∈ I, ω k = ω' k) → Ev N t ω (D + 1) I B A F z l → Ev N t ω' (D + 1) I B A F z l
    rintro I B A F z l h (e | ⟨j, hj, e1, e2⟩)
    --> I : Finset (Fin m);  B : Fin m → Set Ω;  A F : Set Ω;  z : Ω;  l : Fin m;  h : ∀ k ∈ I, ω k = ω' k
    --> e : ω t ∈ N z
    · exact Or.inl (ht ▸ e)
    --> I : Finset (Fin m);  B : Fin m → Set Ω;  A F : Set Ω;  z : Ω;  l : Fin m;  h : ∀ k ∈ I, ω k = ω' k
    --> j : Fin m;  hj : j ∈ I;  e1 : ω j ∈ N z \ F
    --> e2 : Ev N t ω D (I.erase j) (fun k => B k ∪ {b | k < l ∧ b ∈ A ∩ N (ω j)}) (N z \ F) (F ∪ N z) (ω j) j
    · rw [h j hj] at e1 e2
      --> e1 : ω' j ∈ N z \ F
      --> e2 : Ev N t ω D (I.erase j) (fun k => B k ∪ {b | k < l ∧ b ∈ A ∩ N (ω' j)}) (N z \ F) (F ∪ N z) (ω' j) j
      exact Or.inr ⟨j, hj, e1, ih _ _ _ _ _ _ (fun k hk => h k (Finset.mem_of_mem_erase hk)) e2⟩

variable (hN : Measurable fun p : Ω × Ω => p.2 ∈ N p.1)
include hN in
lemma measN (y : Ω) : MeasurableSet (N y) :=
  measurable_mem.1 (hN.comp measurable_prodMk_left)

include hN in
lemma ev_meas (t : Fin m) (D : ℕ) : ∀ I (B : (Fin m → Ω) → Fin m → Set Ω) (A F : (Fin m → Ω) → Set Ω) (z : (Fin m → Ω) → Ω) l,
    (∀ i, Measurable fun ω => ω i ∈ B ω i) → (∀ i, Measurable fun ω => ω i ∈ A ω) → (∀ i, Measurable fun ω => ω i ∈ F ω) →
    Measurable z → Measurable fun ω => Ev N t ω D I (B ω) (A ω) (F ω) (z ω) l := by
  have key : ∀ z : (Fin m → Ω) → Ω, Measurable z → ∀ i, Measurable fun ω => ω i ∈ N (z ω) :=
    fun z hz i => hN.comp (hz.prodMk (measurable_pi_apply i))
  induction D with
  --> ⊢ ∀ (I : Finset (Fin m)) (B : (Fin m → Ω) → Fin m → Set Ω) (A F : (Fin m → Ω) → Set Ω) (z : (Fin m → Ω) → Ω) (l : Fin m), … → … → … → Measurable z → Measurable fun ω => Ev N t ω 0 I (B ω) (A ω) (F ω) (z ω) l
  | zero => intro I B A F z l hB _ _ _; /-> I : Finset (Fin m);  B : (Fin m → Ω) → Fin m → Set Ω;  A F : (Fin m → Ω) → Set Ω;  z : (Fin m → Ω) → Ω;  l : Fin m;  hB : ∀ (i : Fin m), Measurable fun ω => ω i ∈ B ω i;  a✝² : ∀ (i : Fin m), Measurable fun ω => ω i ∈ A ω;  a✝¹ : ∀ (i : Fin m), Measurable fun ω => ω i ∈ F ω;  a✝ : Measurable z -/ exact Measurable.forall fun k => measurable_const.imp (hB k).not
  | succ D ih =>
    --> ih : ∀ (I : Finset (Fin m)) (B : (Fin m → Ω) → Fin m → Set Ω) (A F : (Fin m → Ω) → Set Ω) (z : (Fin m → Ω) → Ω) (l : Fin m), (∀ (i : Fin m), Measurable fun ω => ω i ∈ B ω i) → (∀ (i : Fin m), Measurable fun ω => ω i ∈ A ω) → (∀ (i : Fin m), Measurable fun ω => ω i ∈ F ω) → Measurable z → Measurable fun ω => Ev N t ω D I (B ω) (A ω) (F ω) (z ω) l
    --> ⊢ ∀ (I : Finset (Fin m)) (B : (Fin m → Ω) → Fin m → Set Ω) (A F : (Fin m → Ω) → Set Ω) (z : (Fin m → Ω) → Ω) (l : Fin m), … → … → … → Measurable z → Measurable fun ω => Ev N t ω (D + 1) I (B ω) (A ω) (F ω) (z ω) l
    intro I B A F z l hB hA hF hz
    --> I : Finset (Fin m);  B : (Fin m → Ω) → Fin m → Set Ω;  A F : (Fin m → Ω) → Set Ω;  z : (Fin m → Ω) → Ω
    --> l : Fin m;  hB : ∀ (i : Fin m), Measurable fun ω => ω i ∈ B ω i
    --> hA : ∀ (i : Fin m), Measurable fun ω => ω i ∈ A ω;  hF : ∀ (i : Fin m), Measurable fun ω => ω i ∈ F ω
    --> hz : Measurable z
    refine (key z hz t).or (Measurable.exists fun j => measurable_const.and (((key z hz j).and (hF j).not).and ?_))
    --> j : Fin m
    --> ⊢ Measurable fun ω => Ev N t ω D (I.erase j) (fun k => B ω k ∪ {b | k < l ∧ b ∈ A ω ∩ N (ω j)}) (N (z ω) \ F ω) (F ω ∪ N (z ω)) (ω j) j
    exact ih _ (fun ω k => B ω k ∪ {b | k < l ∧ b ∈ A ω ∩ N (ω j)}) (fun ω => N (z ω) \ F ω) (fun ω => F ω ∪ N (z ω)) (fun ω => ω j) _
      (fun i => (hB i).or (measurable_const.and ((hA i).and (key _ (measurable_pi_apply j) i))))
      (fun i => (key z hz i).and (hF i).not) (fun i => (hF i).or (key z hz i)) (measurable_pi_apply j)

variable (μ : Measure Ω) [IsProbabilityMeasure μ]

lemma slice (j : Fin m) (E : (Fin m → Ω) → Prop) (hE : Measurable E) :
    Measure.pi (fun _ => μ) {ω | E ω} = ∫⁻ u, Measure.pi (fun _ => μ) {ω | E (Function.update ω j u)} ∂μ := by
  have hm : Measurable fun p : Ω × (Fin m → Ω) => Function.update p.2 j p.1 := by fun_prop
  have : Measure.pi (fun _ : Fin m => μ) = (μ.prod (Measure.pi fun _ => μ)).map fun p => Function.update p.2 j p.1 := by
    refine Measure.pi_eq fun s hs => ?_
    --> s : Fin m → Set Ω;  hs : ∀ (i : Fin m), MeasurableSet (s i)
    --> ⊢ (Measure.map (fun p => Function.update p.2 j p.1) (μ.prod (Measure.pi fun x => μ))) (univ.pi s) = ∏ i, μ (s i)
    have : (fun p : Ω × (Fin m → Ω) => Function.update p.2 j p.1) ⁻¹' univ.pi s = s j ×ˢ univ.pi (Function.update s j univ) := by
      ext p; simp only [mem_preimage, mem_univ_pi, mem_prod, Function.update_apply]; /-> p : Ω × (Fin m → Ω)  ⊢ (∀ (i : Fin m), (if i = j then p.1 else p.2 i) ∈ s i) ↔ p.1 ∈ s j ∧ ∀ (i : Fin m), p.2 i ∈ if i = j then univ else s i -/ grind
    rw [Measure.map_apply hm (MeasurableSet.univ_pi hs), this, Measure.prod_prod, Measure.pi_pi,
      ← Finset.mul_prod_erase _ _ (Finset.mem_univ j), ← Finset.mul_prod_erase _ _ (Finset.mem_univ j)]
    --> ⊢ μ (s j) * (μ (Function.update s j univ j) * ∏ x ∈ Finset.univ.erase j, μ (Function.update s j univ x)) = μ (s j) * ∏ x ∈ Finset.univ.erase j, μ (s x)
    simp only [Function.update_self, measure_univ, one_mul]
    --> ⊢ μ (s j) * ∏ x ∈ Finset.univ.erase j, μ (Function.update s j univ x) = μ (s j) * ∏ x ∈ Finset.univ.erase j, μ (s x)
    exact congrArg _ (Finset.prod_congr rfl fun i hi => by rw [Function.update_of_ne (Finset.ne_of_mem_erase hi)])
  --> this : (Measure.pi fun x => μ) = Measure.map (fun p => Function.update p.2 j p.1) (μ.prod (Measure.pi fun x => μ))
  conv_lhs => rw [this]
  --> ⊢ (Measure.map (fun p => Function.update p.2 j p.1) (μ.prod (Measure.pi fun x => μ))) {ω | E ω} = …
  rw [Measure.map_apply hm hE.setOf, Measure.prod_apply (hm hE.setOf)]; /-> ⊢ ∫⁻ (x : Ω), (Measure.pi fun x => μ) (Prod.mk x ⁻¹' … ⁻¹' {a | E a}) ∂μ = … -/ rfl

def ex (r : ℝ) : ℝ≥0∞ := ENNReal.ofReal (Real.exp r)
lemma ex_add (a b : ℝ) : ex (a + b) = ex a * ex b := by
  rw [ex, Real.exp_add, ENNReal.ofReal_mul (Real.exp_pos _).le]; rfl
lemma ex_ne (a : ℝ) : ex a ≠ ⊤ := ENNReal.ofReal_ne_top

/-- The expected number of canonical continuations. -/
def Y (m : ℕ) : ℕ → Set Ω → Set Ω → Ω → ℕ → ℝ≥0∞
  | 0, _, _, _, _ => 1
  | D + 1, A, F, z, l => ∑ j : Fin m, ∫⁻ u in N z \ F, ex (-(l * μ.real (A ∩ N u))) * Y m D (N z \ F) (F ∪ N z) u j ∂μ

include hN in
lemma ev_le (t : Fin m) (p δ : ℝ) (T : ℕ) (M : ℝ≥0∞) (hp : ∀ y, μ.real (N y) ≤ p) (hM : ∀ y, m * μ (N y) ≤ M) (D : ℕ) :
    ∀ I B A F z l, t ∉ I → (∀ k, MeasurableSet (B k)) → MeasurableSet A → MeasurableSet F → (∀ k, B k ⊆ F \ A) → A ⊆ F →
    Iᶜ.card + D ≤ T → μ.real F + D * p ≤ δ →
    Measure.pi (fun _ => μ) {ω | Ev N t ω D I B A F z l} ≤
      ex (T * δ - ∑ k, μ.real (B k)) * Y N μ m D A F z l + ENNReal.ofReal p * (M + 1) ^ D := by
  induction D with
  | zero =>
    --> ⊢ ∀ (I : Finset (Fin m)) (B : Fin m → Set Ω) (A F : Set Ω) (z : Ω) (l : Fin m), t ∉ I → … → MeasurableSet A → MeasurableSet F → (∀ (k : Fin m), B k ⊆ F \ A) → A ⊆ F → Iᶜ.card + 0 ≤ T → μ.real F + ↑0 * p ≤ δ → (Measure.pi fun x => μ) {ω | Ev N t ω 0 I B A F z l} ≤ ex (↑T * δ - ∑ k, μ.real (B k)) * Y N μ m 0 A F z ↑l + ENNReal.ofReal p * (M + 1) ^ 0
    intro I B A F z l _ hB _ _ hBF _ hT hδ
    --> I : Finset (Fin m);  B : Fin m → Set Ω;  A F : Set Ω;  z : Ω;  l : Fin m;  a✝³ : t ∉ I
    --> hB : ∀ (k : Fin m), MeasurableSet (B k);  a✝² : MeasurableSet A;  a✝¹ : MeasurableSet F
    --> hBF : ∀ (k : Fin m), B k ⊆ F \ A;  a✝ : A ⊆ F;  hT : Iᶜ.card + 0 ≤ T;  hδ : μ.real F + ↑0 * p ≤ δ
    refine le_trans ?_ le_self_add
    --> ⊢ (Measure.pi fun x => μ) {ω | Ev N t ω 0 I B A F z l} ≤ ex (↑T * δ - ∑ k, μ.real (B k)) * Y N μ m 0 A F z ↑l
    have : {ω : Fin m → Ω | Ev N t ω 0 I B A F z l} = (I : Set (Fin m)).pi fun k => (B k)ᶜ := rfl
    rw [this, Measure.pi_pi_finset, Y, mul_one]
    --> ⊢ ∏ i ∈ I, μ (B i)ᶜ ≤ ex (↑T * δ - ∑ k, μ.real (B k))
    calc _ ≤ ∏ k ∈ I, ENNReal.ofReal (Real.exp (-μ.real (B k))) := Finset.prod_le_prod' fun k _ => by
          --> k : Fin m;  x✝ : k ∈ I  ⊢ μ (B k)ᶜ ≤ ENNReal.ofReal (Real.exp (-μ.real (B k)))
          rw [← ofReal_measureReal, measureReal_compl (hB k)]
          --> ⊢ ENNReal.ofReal (μ.real univ - μ.real (B k)) ≤ ENNReal.ofReal (Real.exp (-μ.real (B k)))
          exact ENNReal.ofReal_le_ofReal (by simpa using Real.one_sub_le_exp_neg (μ.real (B k)))
      _ ≤ _ := by
        rw [← ENNReal.ofReal_prod_of_nonneg fun _ _ => (Real.exp_pos _).le, ← Real.exp_sum, ← Finset.sum_add_sum_compl I, Finset.sum_neg_distrib]
        --> ⊢ ENNReal.ofReal (Real.exp (-∑ x ∈ I, μ.real (B x))) ≤ ex (↑T * δ - (∑ i ∈ I, μ.real (B i) + ∑ i ∈ Iᶜ, μ.real (B i)))
        refine ENNReal.ofReal_le_ofReal (Real.exp_le_exp.2 ?_)
        --> ⊢ -∑ x ∈ I, μ.real (B x) ≤ ↑T * δ - (∑ i ∈ I, μ.real (B i) + ∑ i ∈ Iᶜ, μ.real (B i))
        simp only [Nat.cast_zero, zero_mul, add_zero] at hδ hT
        --> hδ : μ.real F ≤ δ;  hT : Iᶜ.card ≤ T
        have h1 := Finset.sum_le_card_nsmul Iᶜ (fun k => μ.real (B k)) δ fun k _ => (measureReal_mono fun x h => (hBF k h).1).trans hδ
        --> h1 : ∑ k ∈ Iᶜ, μ.real (B k) ≤ Iᶜ.card • δ
        have h2 : (Iᶜ.card : ℝ) * δ ≤ T * δ := mul_le_mul_of_nonneg_right (by exact_mod_cast hT) (measureReal_nonneg.trans hδ)
        rw [nsmul_eq_mul] at h1; /-> h1 : ∑ k ∈ Iᶜ, μ.real (B k) ≤ ↑Iᶜ.card * δ -/ linarith
  | succ D ih =>
    --> ih : ∀ (I : Finset (Fin m)) (B : Fin m → Set Ω) (A F : Set Ω) (z : Ω) (l : Fin m), t ∉ I → (∀ (k : Fin m), MeasurableSet (B k)) → MeasurableSet A → MeasurableSet F → (∀ (k : Fin m), B k ⊆ F \ A) → A ⊆ F → Iᶜ.card + D ≤ T → μ.real F + ↑D * p ≤ δ → (Measure.pi fun x => μ) {ω | Ev N t ω D I B A F z l} ≤ ex (↑T * δ - ∑ k, μ.real (B k)) * Y N μ m D A F z ↑l + ENNReal.ofReal p * (M + 1) ^ D
    --> ⊢ ∀ (I : Finset (Fin m)) (B : Fin m → Set Ω) (A F : Set Ω) (z : Ω) (l : Fin m), t ∉ I → … → MeasurableSet A → MeasurableSet F → (∀ (k : Fin m), B k ⊆ F \ A) → A ⊆ F → Iᶜ.card + (D + 1) ≤ T → μ.real F + ↑(D + 1) * p ≤ δ → (Measure.pi fun x => μ) {ω | Ev N t ω (D + 1) I B A F z l} ≤ ex (↑T * δ - ∑ k, μ.real (B k)) * Y N μ m (D + 1) A F z ↑l + ENNReal.ofReal p * (M + 1) ^ (D + 1)
    intro I B A F z l ht hB hA hF hBF hAF hT hδ
    --> I : Finset (Fin m);  B : Fin m → Set Ω;  A F : Set Ω;  z : Ω;  l : Fin m;  ht : t ∉ I
    --> hB : ∀ (k : Fin m), MeasurableSet (B k);  hA : MeasurableSet A;  hF : MeasurableSet F
    --> hBF : ∀ (k : Fin m), B k ⊆ F \ A;  hAF : A ⊆ F;  hT : Iᶜ.card + (D + 1) ≤ T
    --> hδ : μ.real F + ↑(D + 1) * p ≤ δ
    have hS : MeasurableSet (N z \ F) := (measN N hN z).diff hF
    have mem : ∀ s, MeasurableSet s → ∀ i, Measurable fun ω : Fin m → Ω => ω i ∈ s := fun s hs i => hs.mem.comp (measurable_pi_apply i)
    have key : ∀ j i, Measurable fun ω : Fin m → Ω => ω i ∈ N (ω j) := fun j i => hN.comp (f := fun ω : Fin m → Ω => (ω j, ω i)) (by fun_prop)
    set e := ex (T * δ - ∑ k, μ.real (B k))
    --> ⊢ … ≤ e * Y N μ m (D + 1) A F z ↑l + …
    set r := ENNReal.ofReal p * (M + 1) ^ D with hr
    let E := fun j (ω : Fin m → Ω) => ω j ∈ N z \ F ∧ Ev N t ω D (I.erase j) (fun k => B k ∪ {b | k < l ∧ b ∈ A ∩ N (ω j)}) (N z \ F) (F ∪ N z) (ω j) j
    have one : ∀ j ∈ I, Measure.pi (fun _ => μ) {ω | E j ω} ≤
        e * ∫⁻ u in N z \ F, ex (-((l : ℕ) * μ.real (A ∩ N u))) * Y N μ m D (N z \ F) (F ∪ N z) u j ∂μ + r * μ (N z \ F) := by
      intro j hj
      --> j : Fin m;  hj : j ∈ I
      rw [slice μ j (E j) ((mem _ hS j).and (ev_meas N hN t D _ (fun ω k => B k ∪ {b | k < l ∧ b ∈ A ∩ N (ω j)}) (fun _ => N z \ F) (fun _ => F ∪ N z) (fun ω => ω j) j
        (fun i => (mem _ (hB i) i).or (measurable_const.and ((mem _ hA i).and (key j i)))) (mem _ hS) (mem _ (hF.union (measN N hN z))) (measurable_pi_apply j))),
        ← lintegral_const_mul' _ _ (ex_ne _), ← setLIntegral_const, ← lintegral_add_right _ measurable_const, ← lintegral_indicator hS]
      --> ⊢ ∫⁻ (u : Ω), (Measure.pi fun x => μ) {ω | E j (Function.update ω j u)} ∂μ ≤ ∫⁻ (a : Ω), (N z \ F).indicator (fun a => ex (↑T * δ - ∑ k, μ.real (B k)) * (ex (-(↑↑l * μ.real (A ∩ N a))) * Y N μ m D (N z \ F) (F ∪ N z) a ↑j) + r) a ∂μ
      refine lintegral_mono fun u => ?_
      --> u : Ω  ⊢ … ≤ (N z \ F).indicator … u
      simp only [E, Function.update_self]
      --> ⊢ (Measure.pi fun x => μ) {ω | u ∈ N z \ F ∧ Ev N t (Function.update ω j u) D (I.erase j) (fun k => B k ∪ {b | k < l ∧ b ∈ A ∩ N u}) (N z \ F) (F ∪ N z) u j} ≤ …
      by_cases hu : u ∈ N z \ F
      swap
      --> hu : u ∉ N z \ F
      · simp only [hu, false_and, ofPred_false, measure_empty, zero_le]
      --> hu : u ∈ N z \ F
      have hK : ∀ k : Fin m, MeasurableSet {b | k < l ∧ b ∈ A ∩ N u} := fun k => (MeasurableSet.const _).inter (hA.inter (measN N hN u))
      rw [indicator_of_mem hu]
      --> ⊢ … ≤ ex (↑T * δ - ∑ k, μ.real (B k)) * (ex (-(↑↑l * μ.real (A ∩ N u))) * Y N μ m D (N z \ F) (F ∪ N z) u ↑j) + r
      refine (measure_mono fun ω h => ev_congr N t _ ω (Function.update_of_ne (ne_of_mem_of_not_mem hj ht).symm _ _) D _ _ _ _ _ _
        (fun k hk => Function.update_of_ne (Finset.ne_of_mem_erase hk) _ _) h.2).trans ?_
      --> ⊢ ((Measure.pi fun x => μ) fun ω => Ev N t ω D (I.erase j) … (N z \ F) (F ∪ N z) u j) ≤ …
      refine (ih _ _ _ _ _ _ (fun h => ht (Finset.mem_of_mem_erase h)) (fun k => (hB k).union (hK k)) hS (hF.union (measN N hN z)) ?_
        (fun x h => Or.inr h.1) ?_ ?_).trans (le_of_eq ?_)
      --> ⊢ ∀ (k : Fin m), B k ∪ {b | k < l ∧ b ∈ A ∩ N u} ⊆ (F ∪ N z) \ (N z \ F)
      · intro k x h
        --> k : Fin m;  x : Ω;  h : x ∈ B k ∪ {b | k < l ∧ b ∈ A ∩ N u}  ⊢ x ∈ (F ∪ N z) \ (N z \ F)
        have : x ∈ F := h.elim (fun h => (hBF k h).1) fun h => hAF h.2.1
        exact ⟨Or.inl this, fun h => h.2 this⟩
      --> ⊢ (I.erase j)ᶜ.card + D ≤ T
      · rw [Finset.compl_erase]; have := Finset.card_insert_le j Iᶜ; /-> this : (insert j Iᶜ).card ≤ Iᶜ.card + 1  ⊢ (insert j Iᶜ).card + D ≤ T -/ omega
      --> ⊢ μ.real (F ∪ N z) + ↑D * p ≤ δ
      · have := measureReal_union_le (μ := μ) F (N z); have := hp z; push_cast at hδ; /-> this✝ : μ.real (F ∪ N z) ≤ μ.real F + μ.real (N z);  this : μ.real (N z) ≤ p;  hδ : μ.real F + (↑D + 1) * p ≤ δ -/ linarith
      --> ⊢ ex (↑T * δ - ∑ k, μ.real (B k ∪ {b | k < l ∧ b ∈ A ∩ N u})) * Y N μ m D (N z \ F) (F ∪ N z) u ↑j + r = …
      · rw [← mul_assoc, ← ex_add]; congr 3
        --> ⊢ ↑T * δ - … = ↑T * δ - ∑ k, μ.real (B k) + -(↑↑l * μ.real (A ∩ N u))
        have : ∀ k, μ.real (B k ∪ {b | k < l ∧ b ∈ A ∩ N u}) = μ.real (B k) + if k < l then μ.real (A ∩ N u) else 0 := by
          intro k
          --> k : Fin m
          rw [measureReal_union (disjoint_left.2 fun x h h' => (hBF k h).2 h'.2.1) (hK k)]
          --> ⊢ μ.real (B k) + μ.real {b | k < l ∧ b ∈ A ∩ N u} = μ.real (B k) + if k < l then μ.real (A ∩ N u) else 0
          split_ifs with h <;> simp only [h, true_and, false_and, ofPred_mem_eq, ofPred_false, measureReal_empty]
        simp only [this, Finset.sum_add_distrib]
        --> ⊢ ↑T * δ - (∑ x, μ.real (B x) + ∑ x, if x < l then μ.real (A ∩ N u) else 0) = ↑T * δ - ∑ x, μ.real (B x) + -(↑↑l * μ.real (A ∩ N u))
        rw [← Finset.sum_filter, Finset.filter_gt_eq_Iio]; simp; /-> ⊢ ↑T * δ - (∑ x, μ.real (B x) + ↑↑l * μ.real (A ∩ N u)) = ↑T * δ - ∑ x, μ.real (B x) + -(↑↑l * μ.real (A ∩ N u)) -/ ring
    --> one : ∀ j ∈ I, (Measure.pi fun x => μ) {ω | E j ω} ≤ e * ∫⁻ (u : Ω) in N z \ F, ex (-(↑↑l * μ.real (A ∩ N u))) * Y N μ m D (N z \ F) (F ∪ N z) u ↑j ∂μ + r * μ (N z \ F)
    have h0 : Measure.pi (fun _ => μ) {ω : Fin m → Ω | ω t ∈ N z} ≤ r := by
      refine ((measurePreserving_eval (fun _ : Fin m => μ) t).measure_preimage (measN N hN z).nullMeasurableSet).le.trans ?_
      --> ⊢ μ (N z) ≤ r
      rw [← ofReal_measureReal]
      --> ⊢ ENNReal.ofReal (μ.real (N z)) ≤ r
      exact (ENNReal.ofReal_le_ofReal (hp z)).trans (le_mul_of_one_le_right' (one_le_pow₀ le_add_self))
    --> h0 : (Measure.pi fun x => μ) {ω | ω t ∈ N z} ≤ r
    calc _ ≤ Measure.pi (fun _ => μ) ({ω : Fin m → Ω | ω t ∈ N z} ∪ ⋃ j ∈ I, {ω | E j ω}) :=
          measure_mono fun ω h => Or.imp id (fun ⟨j, hj, h⟩ => mem_biUnion hj h) h
      _ ≤ _ := (measure_union_le _ _).trans (add_le_add h0 ((measure_biUnion_finset_le _ _).trans
          ((Finset.sum_le_sum one).trans (Finset.sum_le_sum_of_subset (Finset.subset_univ I)))))
      _ = e * Y N μ m (D + 1) A F z l + r * (m * μ (N z \ F) + 1) := by
          rw [Finset.sum_add_distrib, ← Finset.mul_sum, Y]; simp; /-> ⊢ r + (e * ∑ i, ∫⁻ (u : Ω) in N z \ F, ex (-(↑↑l * μ.real (A ∩ N u))) * Y N μ m D (N z \ F) (F ∪ N z) u ↑i ∂μ + ↑m * (r * μ (N z \ F))) = e * ∑ i, ∫⁻ (u : Ω) in N z \ F, ex (-(↑↑l * μ.real (A ∩ N u))) * Y N μ m D (N z \ F) (F ∪ N z) u ↑i ∂μ + r * (↑m * μ (N z \ F) + 1) -/ ring
      _ ≤ _ := by
          rw [pow_succ, ← mul_assoc (ENNReal.ofReal p)]; gcongr
          --> ⊢ ↑m * μ (N z \ F) ≤ M
          exact le_trans (by gcongr; exact fun x h => h.1) (hM z)

lemma label_sum (m : ℕ) (q p ε : ℝ) (hq : 0 ≤ q) (hqp : q + ε + m * ε ≤ p) (hε : 0 < ε) :
    ∑ l : Fin m, Real.exp (-((l : ℕ) * q)) ≤ Real.exp p * (1 - Real.exp (-(m * (q + ε)))) * (q + ε)⁻¹ := by
  rw [le_mul_inv_iff₀ (by linarith), Fin.sum_univ_eq_sum_range (fun l => Real.exp (-(l * q))), Finset.sum_mul]
  --> ⊢ ∑ i ∈ Finset.range m, Real.exp (-(↑i * q)) * (q + ε) ≤ Real.exp p * (1 - Real.exp (-(↑m * (q + ε))))
  have := Finset.sum_range_sub' (fun l : ℕ => Real.exp (-(l * (q + ε)))) m
  --> this : ∑ i ∈ Finset.range m, (Real.exp (-(↑i * (q + ε))) - Real.exp (-(↑(i + 1) * (q + ε)))) = Real.exp (-(↑0 * (q + ε))) - Real.exp (-(↑m * (q + ε)))
  simp only [Nat.cast_zero, zero_mul, neg_zero, Real.exp_zero] at this
  --> this : … = 1 - Real.exp (-(↑m * (q + ε)))
  rw [← this, Finset.mul_sum]
  --> ⊢ … ≤ ∑ i ∈ Finset.range m, Real.exp p * (Real.exp (-(↑i * (q + ε))) - Real.exp (-(↑(i + 1) * (q + ε))))
  refine Finset.sum_le_sum fun l hl => ?_
  --> l : ℕ;  hl : l ∈ Finset.range m
  --> ⊢ Real.exp (-(↑l * q)) * (q + ε) ≤ Real.exp p * (Real.exp (-(↑l * (q + ε))) - Real.exp (-(↑(l + 1) * (q + ε))))
  have hl : (l : ℝ) ≤ m := by exact_mod_cast (Finset.mem_range.1 hl).le
  calc _ ≤ Real.exp (p - (l + 1) * (q + ε)) * (Real.exp (q + ε) - 1) :=
        mul_le_mul (Real.exp_le_exp.2 (by nlinarith)) (by linarith [Real.add_one_le_exp (q + ε)]) (by linarith) (Real.exp_pos _).le
    _ = _ := by simp only [mul_sub, ← Real.exp_add, mul_one]; push_cast; congr 2; /-> ⊢ p - (↑l + 1) * (q + ε) + (q + ε) = p + -(↑l * (q + ε)) -/ ring

/-- A supersolution: `β y u` is paid in advance for each possible grandchild `u` of `y`, and `G y z u` when `z` reaches it. -/
structure Cert (ν : Measure Ω) where
  lam : ℝ≥0∞
  c0 : ℝ≥0∞
  C : ℝ≥0∞
  β : Ω → Ω → ℝ≥0∞
  G : Ω → Ω → Ω → ℝ≥0∞
  lam_lt : lam < 1
  c0_pos : c0 ≠ 0
  c0_ne : c0 ≠ ⊤
  C_ne : C ≠ ⊤
  meas : ∀ y, Measurable (β y)
  step : ∀ y z u, z ∈ N y → u ∈ N z → u ∉ N y → ∃ W ≤ C,
    c0 + ∫⁻ t in (N z ∪ N u)ᶜ, β u t ∂ν + ∫⁻ t in N u \ (N y ∪ N z), G z u t ∂ν ≤ lam ^ 2 * W ∧
    ∀ Λ : ℝ, 0 ≤ Λ → W * ENNReal.ofReal (1 - Real.exp (-Λ)) ≤ ENNReal.ofReal Λ * G y z u + β y u

variable {N} {ν : Measure Ω} (c : Cert N ν)
def Cert.V (F : Set Ω) (y z : Ω) : ℝ≥0∞ := c.c0 + ∫⁻ t in (N y ∪ N z)ᶜ, c.β z t ∂ν + ∫⁻ t in N z \ (F ∪ N y), c.G y z t ∂ν

lemma Cert.V_mono {F F' : Set Ω} (h : F ⊆ F') (y z : Ω) : c.V F' y z ≤ c.V F y z :=
  add_le_add le_rfl (lintegral_mono_set fun x hx => ⟨hx.1, fun h' => hx.2 (h'.imp (@h x) id)⟩)

lemma sum_lintegral_le {ι : Type} (s : Finset ι) (f : ι → Ω → ℝ≥0∞) (μ : Measure Ω) : ∑ i ∈ s, ∫⁻ x, f i x ∂μ ≤ ∫⁻ x, ∑ i ∈ s, f i x ∂μ := by
  induction s using Finset.cons_induction with
  | empty => simp
  | cons a s _ ih => simp only [Finset.sum_cons]; exact (add_le_add le_rfl ih).trans (le_lintegral_add _ _)

include hN in
lemma tangent (hs : ∀ a b, a ∈ N b → b ∈ N a) (hν : (m : ℝ≥0∞) • μ ≤ ν) (p : ℝ) (hp0 : 0 < p) (hp : ∀ y, μ.real (N y) ≤ p) (D : ℕ) :
    ∀ y F (f : Ω → ℝ≥0∞), MeasurableSet F → (∀ z, f z ≤ 1) →
    ∑ l : Fin m, ∫⁻ z in N y \ F, f z * Y N μ m D (N y \ F) (F ∪ N y) z l ∂μ ≤
      c.c0⁻¹ * (ex (2 * p) * c.lam) ^ D * (c.lam * ∫⁻ u in (F ∪ N y)ᶜ, c.β y u ∂ν + m * ∫⁻ z in N y \ F, f z * c.V F y z ∂μ) := by
  have hl : c.lam ≠ ⊤ := c.lam_lt.ne_top
  have hc : c.c0⁻¹ ≠ ⊤ := ENNReal.inv_ne_top.2 c.c0_pos
  have he := ex_ne (2 * p)
  --> he : ex (2 * p) ≠ ∞
  have dom : ∀ s (g : Ω → ℝ≥0∞), m * ∫⁻ x in s, g x ∂μ ≤ ∫⁻ x in s, g x ∂ν := fun s g => by
    --> s : Set Ω;  g : Ω → ℝ≥0∞  ⊢ ↑m * ∫⁻ (x : Ω) in s, g x ∂μ ≤ ∫⁻ (x : Ω) in s, g x ∂ν
    rw [← smul_eq_mul, ← setLIntegral_smul_measure]; /-> ⊢ ∫⁻ (a : Ω) in s, g a ∂↑m • μ ≤ ∫⁻ (x : Ω) in s, g x ∂ν -/ exact lintegral_mono' (Measure.restrict_mono le_rfl hν) le_rfl
  induction D with
  | zero =>
    --> ⊢ ∀ (y : Ω) (F : Set Ω) (f : Ω → ℝ≥0∞), MeasurableSet F → (∀ (z : Ω), f z ≤ 1) → ∑ l, ∫⁻ (z : Ω) in N y \ F, f z * Y N μ m 0 (N y \ F) (F ∪ N y) z ↑l ∂μ ≤ c.c0⁻¹ * (ex (2 * p) * c.lam) ^ 0 * …
    intro y F f _ _
    --> y : Ω;  F : Set Ω;  f : Ω → ℝ≥0∞;  a✝¹ : MeasurableSet F;  a✝ : ∀ (z : Ω), f z ≤ 1
    simp only [Y, mul_one, pow_zero, Finset.sum_const, Finset.card_univ, Fintype.card_fin, nsmul_eq_mul]
    --> ⊢ ↑m * ∫⁻ (z : Ω) in N y \ F, f z ∂μ ≤ c.c0⁻¹ * …
    refine le_trans ?_ (mul_le_mul' le_rfl le_add_self)
    --> ⊢ ↑m * ∫⁻ (z : Ω) in N y \ F, f z ∂μ ≤ c.c0⁻¹ * (↑m * ∫⁻ (z : Ω) in N y \ F, f z * c.V F y z ∂μ)
    rw [mul_left_comm, ← lintegral_const_mul' _ _ hc]
    --> ⊢ ↑m * ∫⁻ (z : Ω) in N y \ F, f z ∂μ ≤ ↑m * ∫⁻ (a : Ω) in N y \ F, c.c0⁻¹ * (f a * c.V F y a) ∂μ
    refine mul_le_mul' le_rfl (lintegral_mono fun z => ?_)
    --> z : Ω  ⊢ f z ≤ c.c0⁻¹ * (f z * c.V F y z)
    rw [mul_left_comm]
    --> ⊢ f z ≤ f z * (c.c0⁻¹ * c.V F y z)
    refine le_mul_of_one_le_right' ((ENNReal.inv_mul_cancel c.c0_pos c.c0_ne).ge.trans (mul_le_mul' le_rfl (le_self_add.trans le_self_add)))
  | succ D ih =>
    --> ih : ∀ (y : Ω) (F : Set Ω) (f : Ω → ℝ≥0∞), MeasurableSet F → (∀ (z : Ω), f z ≤ 1) → ∑ l, ∫⁻ (z : Ω) in N y \ F, f z * Y N μ m D (N y \ F) (F ∪ N y) z ↑l ∂μ ≤ c.c0⁻¹ * (ex (2 * p) * c.lam) ^ D * (c.lam * ∫⁻ (u : Ω) in (F ∪ N y)ᶜ, c.β y u ∂ν + ↑m * ∫⁻ (z : Ω) in N y \ F, f z * c.V F y z ∂μ)
    --> ⊢ ∀ (y : Ω) (F : Set Ω) (f : Ω → ℝ≥0∞), MeasurableSet F → (∀ (z : Ω), f z ≤ 1) → ∑ l, ∫⁻ (z : Ω) in N y \ F, f z * Y N μ m (D + 1) (N y \ F) (F ∪ N y) z ↑l ∂μ ≤ c.c0⁻¹ * (ex (2 * p) * c.lam) ^ (D + 1) * …
    intro y F f hF hf
    --> y : Ω;  F : Set Ω;  f : Ω → ℝ≥0∞;  hF : MeasurableSet F;  hf : ∀ (z : Ω), f z ≤ 1
    set A := N y \ F
    --> ⊢ ∑ l, ∫⁻ (z : Ω) in A, f z * Y N μ m (D + 1) A (F ∪ N y) z ↑l ∂μ ≤ … * (… + ↑m * ∫⁻ (z : Ω) in A, f z * c.V F y z ∂μ)
    set F' := F ∪ N y
    --> ⊢ ∑ l, ∫⁻ (z : Ω) in A, f z * Y N μ m (D + 1) A F' z ↑l ∂μ ≤ … * (c.lam * ∫⁻ (u : Ω) in F'ᶜ, c.β y u ∂ν + …)
    have hA : MeasurableSet A := (measN N hN y).diff hF
    have hF' : MeasurableSet F' := hF.union (measN N hN y)
    rw [pow_succ, ← mul_assoc c.c0⁻¹]
    --> ⊢ … ≤ c.c0⁻¹ * (ex (2 * p) * c.lam) ^ D * (ex (2 * p) * c.lam) * …
    set K := c.c0⁻¹ * (ex (2 * p) * c.lam) ^ D with hK
    --> ⊢ … ≤ K * (ex (2 * p) * c.lam) * …
    have hK' : K ≠ ⊤ := by rw [hK]; /-> ⊢ c.c0⁻¹ * (ex (2 * p) * c.lam) ^ D ≠ ∞ -/ finiteness
    obtain ⟨ε, hε, hεp⟩ : ∃ ε : ℝ, 0 < ε ∧ ε + m * ε = p := ⟨p / (m + 1), by positivity, by field_simp; /-> ⊢ 1 + ↑m = ↑m + 1 -/ ring⟩
    let b := fun u => c.β y u * ENNReal.ofReal (μ.real (A ∩ N u) + ε)⁻¹
    have hb : Measurable b := by
      have : Measurable fun u => μ (A ∩ N u) := measurable_measure_prodMk_left (s := {p : Ω × Ω | p.2 ∈ A ∧ p.2 ∈ N p.1}) ((measurable_snd hA).inter hN.setOf)
      exact (c.meas y).mul (this.ennreal_toReal.add_const ε).inv.ennreal_ofReal
    have pt : ∀ z ∈ A, ∀ u ∈ N z \ F', ∑ l : Fin m, ex (-((l : ℕ) * μ.real (A ∩ N u))) * c.V F' z u ≤ ex (2 * p) * c.lam ^ 2 * (m * c.G y z u + b u) := by
      intro z hz u hu
      --> z : Ω;  hz : z ∈ A;  u : Ω;  hu : u ∈ N z \ F'
      obtain ⟨W, _, h1, h2⟩ := c.step y z u hz.1 hu.1 fun h => hu.2 (Or.inr h)
      --> W : ℝ≥0∞;  left✝ : W ≤ c.C
      --> h1 : c.c0 + ∫⁻ (t : Ω) in (N z ∪ N u)ᶜ, c.β u t ∂ν + ∫⁻ (t : Ω) in N u \ (N y ∪ N z), c.G z u t ∂ν ≤ c.lam ^ 2 * W
      --> h2 : ∀ (Λ : ℝ), 0 ≤ Λ → W * ENNReal.ofReal (1 - Real.exp (-Λ)) ≤ ENNReal.ofReal Λ * c.G y z u + c.β y u
      have hq0 : 0 ≤ μ.real (A ∩ N u) := measureReal_nonneg
      have hq : μ.real (A ∩ N u) ≤ p := (measureReal_mono inter_subset_right).trans (hp u)
      simp only [b]
      --> ⊢ … ≤ ex (2 * p) * c.lam ^ 2 * (↑m * c.G y z u + c.β y u * ENNReal.ofReal (μ.real (A ∩ N u) + ε)⁻¹)
      generalize μ.real (A ∩ N u) = q at *
      --> q : ℝ;  hq0 : 0 ≤ q;  hq : q ≤ p
      --> ⊢ ∑ l, ex (-(↑↑l * q)) * c.V F' z u ≤ ex (2 * p) * c.lam ^ 2 * (↑m * c.G y z u + c.β y u * ENNReal.ofReal (q + ε)⁻¹)
      have h3 := ENNReal.ofReal_le_ofReal (label_sum m q (2 * p) ε hq0 (by linarith) hε)
      --> h3 : ENNReal.ofReal (∑ l, Real.exp (-(↑↑l * q))) ≤ ENNReal.ofReal (Real.exp (2 * p) * (1 - Real.exp (-(↑m * (q + ε)))) * (q + ε)⁻¹)
      rw [ENNReal.ofReal_sum_of_nonneg fun _ _ => (Real.exp_pos _).le, ENNReal.ofReal_mul' (by positivity), ENNReal.ofReal_mul (Real.exp_pos _).le] at h3
      --> h3 : ∑ i, ENNReal.ofReal (Real.exp (-(↑↑i * q))) ≤ ENNReal.ofReal (Real.exp (2 * p)) * ENNReal.ofReal (1 - Real.exp (-(↑m * (q + ε)))) * ENNReal.ofReal (q + ε)⁻¹
      have h4 : (m : ℝ≥0∞) = ENNReal.ofReal (m * (q + ε)) * ENNReal.ofReal (q + ε)⁻¹ := by
        rw [← ENNReal.ofReal_mul (by positivity), mul_inv_cancel_right₀ (by positivity)]; /-> ⊢ ↑m = ENNReal.ofReal ↑m -/ simp
      rw [← Finset.sum_mul]
      --> ⊢ (∑ i, ex (-(↑↑i * q))) * c.V F' z u ≤ …
      calc _ ≤ _ := mul_le_mul' h3 ((c.V_mono subset_union_right z u).trans h1)
        _ = ex (2 * p) * c.lam ^ 2 * (W * ENNReal.ofReal (1 - Real.exp (-(m * (q + ε))))) * ENNReal.ofReal (q + ε)⁻¹ := by rw [ex]; /-> ⊢ … = ENNReal.ofReal (Real.exp (2 * p)) * c.lam ^ 2 * … * ENNReal.ofReal (q + ε)⁻¹ -/ ring
        _ ≤ _ := mul_le_mul' (mul_le_mul' le_rfl (h2 _ (by positivity))) le_rfl
        _ = _ := by rw [h4]; /-> ⊢ … = ex (2 * p) * c.lam ^ 2 * (ENNReal.ofReal (↑m * (q + ε)) * ENNReal.ofReal (q + ε)⁻¹ * c.G y z u + c.β y u * ENNReal.ofReal (q + ε)⁻¹) -/ ring
    have mid : ∀ z ∈ A, ∑ l : Fin m, f z * Y N μ m (D + 1) A F' z l ≤
        K * (ex (2 * p) * c.lam) * m * (f z * c.V F y z + c.lam * ∫⁻ u in N z \ F', b u ∂μ) := by
      intro z hz
      --> z : Ω;  hz : z ∈ A
      have h1 : ∫⁻ u in (F' ∪ N z)ᶜ, c.β z u ∂ν ≤ ex (2 * p) * (c.c0 + ∫⁻ u in (N y ∪ N z)ᶜ, c.β z u ∂ν) :=
        ((lintegral_mono_set (compl_subset_compl.2 (union_subset_union_left _ subset_union_right))).trans le_add_self).trans
          (le_mul_of_one_le_left' (ENNReal.one_le_ofReal.2 (Real.one_le_exp (by positivity))))
      have h2 := (sum_lintegral_le Finset.univ _ _).trans (setLIntegral_mono' (μ := μ) ((measN N hN z).diff hF') (pt z hz))
      --> h2 : ∑ i, ∫⁻ (x : Ω) in N z \ F', ex (-(↑↑i * μ.real (A ∩ N x))) * c.V F' z x ∂μ ≤ ∫⁻ (x : Ω) in N z \ F', ex (2 * p) * c.lam ^ 2 * (↑m * c.G y z x + b x) ∂μ
      rw [lintegral_const_mul' _ _ (by finiteness), lintegral_add_right _ hb, lintegral_const_mul' _ _ (by finiteness)] at h2
      --> h2 : … ≤ ex (2 * p) * c.lam ^ 2 * (↑m * ∫⁻ (a : Ω) in N z \ F', c.G y z a ∂μ + ∫⁻ (a : Ω) in N z \ F', b a ∂μ)
      have h3 := (mul_le_of_le_one_left' c.lam_lt.le).trans (dom (N z \ F') (c.G y z))
      --> h3 : c.lam * (↑m * ∫⁻ (x : Ω) in N z \ F', c.G y z x ∂μ) ≤ ∫⁻ (x : Ω) in N z \ F', c.G y z x ∂ν
      have h4 : ∑ l : Fin m, Y N μ m (D + 1) A F' z l ≤ K * (ex (2 * p) * c.lam) * m * (c.V F y z + c.lam * ∫⁻ u in N z \ F', b u ∂μ) := by
        refine (Finset.sum_le_sum fun (l : Fin m) _ => ih z F' (fun u => ex (-((l : ℕ) * μ.real (A ∩ N u)))) hF'
          fun u => ENNReal.ofReal_le_one.2 (Real.exp_le_one_iff.2 (neg_nonpos.2 (by positivity)))).trans ?_
        --> ⊢ ∑ i, K * (c.lam * ∫⁻ (u : Ω) in (F' ∪ N z)ᶜ, c.β z u ∂ν + ↑m * ∫⁻ (z_1 : Ω) in N z \ F', ex (-(↑↑i * μ.real (A ∩ N z_1))) * c.V F' z z_1 ∂μ) ≤ …
        rw [← Finset.mul_sum, Finset.sum_add_distrib, Finset.sum_const, ← Finset.mul_sum, Finset.card_univ, Fintype.card_fin, nsmul_eq_mul, Cert.V]
        --> ⊢ K * (↑m * (c.lam * …) + ↑m * ∑ i, …) ≤ K * (ex (2 * p) * c.lam) * ↑m * (c.c0 + ∫⁻ (t : Ω) in (N y ∪ N z)ᶜ, c.β z t ∂ν + ∫⁻ (t : Ω) in N z \ (F ∪ N y), c.G y z t ∂ν + …)
        grw [h1, h2, ← h3]
        --> ⊢ K * (↑m * (c.lam * (ex (2 * p) * (c.c0 + ∫⁻ (u : Ω) in (N y ∪ N z)ᶜ, c.β z u ∂ν))) + ↑m * (ex (2 * p) * c.lam ^ 2 * (↑m * ∫⁻ (a : Ω) in N z \ F', c.G y z a ∂μ + ∫⁻ (a : Ω) in N z \ F', b a ∂μ))) ≤ K * (ex (2 * p) * c.lam) * ↑m * (… + c.lam * (↑m * ∫⁻ (x : Ω) in N z \ F', c.G y z x ∂μ) + …)
        exact le_of_eq (by ring)
      rw [← Finset.mul_sum]
      --> ⊢ f z * ∑ i, Y N μ m (D + 1) A F' z ↑i ≤ …
      grw [h4]
      --> ⊢ f z * (K * (ex (2 * p) * c.lam) * ↑m * (c.V F y z + …)) ≤ K * (ex (2 * p) * c.lam) * ↑m * (f z * c.V F y z + c.lam * ∫⁻ (u : Ω) in N z \ F', b u ∂μ)
      rw [mul_left_comm, mul_add (f z)]
      --> ⊢ K * (ex (2 * p) * c.lam) * ↑m * (f z * c.V F y z + f z * (c.lam * ∫⁻ (u : Ω) in N z \ F', b u ∂μ)) ≤ …
      exact mul_le_mul' le_rfl (add_le_add le_rfl (mul_le_of_le_one_left' (hf z)))
    let g := fun z u => (N z).indicator b u
    have hg : Measurable (Function.uncurry g) := (hb.comp measurable_snd).indicator hN.setOf
    have e : ∀ z, ∫⁻ u in N z \ F', b u ∂μ = ∫⁻ u in F'ᶜ, g z u ∂μ := fun z => (setLIntegral_indicator (measN N hN z) _).symm
    have sw : ∫⁻ z in A, ∫⁻ u in F'ᶜ, g z u ∂μ ∂μ ≤ ∫⁻ u in F'ᶜ, c.β y u ∂μ := by
      rw [lintegral_lintegral_swap hg.aemeasurable]
      --> ⊢ ∫⁻ (y : Ω) in F'ᶜ, ∫⁻ (x : Ω) in A, g x y ∂μ ∂μ ≤ ∫⁻ (u : Ω) in F'ᶜ, c.β y u ∂μ
      refine lintegral_mono fun u => ?_
      --> u : Ω  ⊢ ∫⁻ (x : Ω) in A, g x u ∂μ ≤ c.β y u
      have : ∀ z, g z u = (N u).indicator (fun _ => b u) z := fun z => by
        --> z : Ω  ⊢ g z u = (N u).indicator (fun x => b u) z
        by_cases h : u ∈ N z
        --> h : u ∈ N z
        · simp [g, h, hs _ _ h]
        --> h : u ∉ N z
        · simp [g, h, mt (hs _ _) h]
      --> this : ∀ (z : Ω), g z u = (N u).indicator (fun x => b u) z
      simp only [this]
      --> ⊢ ∫⁻ (x : Ω) in A, (N u).indicator (fun x => b u) x ∂μ ≤ c.β y u
      rw [lintegral_indicator_const (measN N hN u), Measure.restrict_apply (measN N hN u), inter_comm, ← ofReal_measureReal, mul_assoc, ← ENNReal.ofReal_mul (by positivity)]
      --> ⊢ c.β y u * ENNReal.ofReal ((μ.real (A ∩ N u) + ε)⁻¹ * μ.real (A ∩ N u)) ≤ c.β y u
      exact mul_le_of_le_one_right' (ENNReal.ofReal_le_one.2 (inv_mul_le_one_of_le₀ (by linarith) (by positivity)))
    refine ((sum_lintegral_le _ _ _).trans (setLIntegral_mono' hA mid)).trans ?_
    --> ⊢ ∫⁻ (x : Ω) in A, K * (ex (2 * p) * c.lam) * ↑m * (f x * c.V F y x + c.lam * ∫⁻ (u : Ω) in N x \ F', b u ∂μ) ∂μ ≤ …
    simp only [e]
    --> ⊢ ∫⁻ (x : Ω) in A, K * (ex (2 * p) * c.lam) * ↑m * (f x * c.V F y x + c.lam * ∫⁻ (u : Ω) in F'ᶜ, g x u ∂μ) ∂μ ≤ …
    rw [lintegral_const_mul' _ _ (by finiteness), lintegral_add_right _ (hg.lintegral_prod_right.const_mul _), lintegral_const_mul' _ _ hl]
    --> ⊢ K * (ex (2 * p) * c.lam) * ↑m * (∫⁻ (a : Ω) in A, f a * c.V F y a ∂μ + c.lam * ∫⁻ (a : Ω) in A, ∫⁻ (y : Ω) in F'ᶜ, g a y ∂μ ∂μ) ≤ …
    grw [sw, ← dom F'ᶜ (c.β y)]
    --> ⊢ K * (ex (2 * p) * c.lam) * ↑m * (∫⁻ (a : Ω) in A, f a * c.V F y a ∂μ + c.lam * ∫⁻ (u : Ω) in F'ᶜ, c.β y u ∂μ) ≤ K * (ex (2 * p) * c.lam) * (c.lam * (↑m * ∫⁻ (x : Ω) in F'ᶜ, c.β y x ∂μ) + …)
    exact le_of_eq (by ring)

include hN in
lemma Y_step (M X : ℝ≥0∞) (hM : ∀ y, m * μ (N y) ≤ M) (D : ℕ) (A F : Set Ω) (hF : MeasurableSet F) (z : Ω) (l : ℕ)
    (h : ∀ u ∈ N z \ F, ∀ j, Y N μ m D (N z \ F) (F ∪ N z) u j ≤ X) : Y N μ m (D + 1) A F z l ≤ X * M := by
  calc _ ≤ ∑ j : Fin m, ∫⁻ u in N z, X ∂μ := Finset.sum_le_sum fun j _ => (setLIntegral_mono' ((measN N hN z).diff hF) fun u hu =>
        (mul_le_of_le_one_left' (ENNReal.ofReal_le_one.2 (Real.exp_le_one_iff.2 (neg_nonpos.2 (by positivity))))).trans (h u hu j)).trans (lintegral_mono_set fun x h => h.1)
    _ = X * (m * μ (N z)) := by simp; /-> ⊢ ↑m * (X * μ (N z)) = X * (↑m * μ (N z)) -/ ring
    _ ≤ _ := by grw [hM]

include hN in
lemma joined_le (hs : ∀ a b, a ∈ N b → b ∈ N a) (hν : (m : ℝ≥0∞) • μ ≤ ν) (p : ℝ) (hp0 : 0 < p) (hp : ∀ y, μ.real (N y) ≤ p)
    (M : ℝ≥0∞) (hM : ∀ y, m * μ (N y) ≤ M) (s t : Fin m) (hst : s ≠ t) (D : ℕ) :
    Measure.pi (fun _ => μ) {ω : Fin m → Ω | Relation.ReflTransGen (fun i j => ω j ∈ N (ω i)) s t} ≤
      ex ((D + 5 : ℕ) * ((D + 3 : ℕ) * p)) * (c.c0⁻¹ * (ex (2 * p) * c.lam) ^ D * (c.C + c.C * M) * M * M) + ENNReal.ofReal p * (M + 1) ^ (D + 3) := by
  have bd : ∀ y z u, z ∈ N y → u ∈ N z → u ∉ N y → c.V (N y) z u ≤ c.C := fun y z u h1 h2 h3 => by
    --> y z u : Ω;  h1 : z ∈ N y;  h2 : u ∈ N z;  h3 : u ∉ N y  ⊢ c.V (N y) z u ≤ c.C
    obtain ⟨W, hW, h, _⟩ := c.step y z u h1 h2 h3
    --> W : ℝ≥0∞;  hW : W ≤ c.C
    --> h : c.c0 + ∫⁻ (t : Ω) in (N z ∪ N u)ᶜ, c.β u t ∂ν + ∫⁻ (t : Ω) in N u \ (N y ∪ N z), c.G z u t ∂ν ≤ c.lam ^ 2 * W
    --> right✝ : ∀ (Λ : ℝ), 0 ≤ Λ → W * ENNReal.ofReal (1 - Real.exp (-Λ)) ≤ ENNReal.ofReal Λ * c.G y z u + c.β y u
    exact h.trans ((mul_le_of_le_one_left' (pow_le_one' c.lam_lt.le 2)).trans hW)
  have mN := measN N hN
  --> mN : ∀ (y : Ω), MeasurableSet (N y)
  refine (measure_mono (t := {ω | Ev N t ω (D + 3) {s, t}ᶜ (fun _ => ∅) ∅ ∅ (ω s) s}) fun ω h => ev_of_joined N hs s t hst ω (D + 3) h).trans ?_
  --> ⊢ (Measure.pi fun x => μ) {ω | Ev N t ω (D + 3) {s, t}ᶜ (fun x => ∅) ∅ ∅ (ω s) s} ≤ …
  refine (slice μ s _ (ev_meas N hN t _ _ (fun _ _ => ∅) (fun _ => ∅) (fun _ => ∅) (fun ω => ω s) s (fun _ => measurable_const) (fun _ => measurable_const)
    (fun _ => measurable_const) (measurable_pi_apply s))).le.trans (lintegral_le_const (Filter.Eventually.of_forall fun x => ?_))
  --> x : Ω
  --> ⊢ (Measure.pi fun x => μ) {ω | Ev N t (Function.update ω s x) (D + 3) {s, t}ᶜ (fun x => ∅) ∅ ∅ (Function.update ω s x s) s} ≤ …
  simp only [Function.update_self]
  --> ⊢ (Measure.pi fun x => μ) {ω | Ev N t (Function.update ω s x) (D + 3) {s, t}ᶜ (fun x => ∅) ∅ ∅ x s} ≤ …
  refine (measure_mono fun ω h => ev_congr N t _ ω (Function.update_of_ne hst.symm _ _) _ _ _ _ _ _ _
    (fun k hk => Function.update_of_ne (by rintro rfl; simp at hk) _ _) h).trans ?_
  --> ⊢ ((Measure.pi fun x => μ) fun ω => Ev N t ω (D + 3) {s, t}ᶜ (fun x => ∅) ∅ ∅ x s) ≤ …
  refine (ev_le N hN μ t p ((D + 3 : ℕ) * p) (D + 5) M hp hM _ _ _ _ _ _ _ (by simp) (by simp) (by simp) (by simp) (by simp) (by simp)
    (by rw [compl_compl, Finset.card_pair hst]; omega) (by simp)).trans (add_le_add (mul_le_mul' (by simp) ?_) le_rfl)
  --> ⊢ Y N μ m (D + 3) ∅ ∅ x ↑s ≤ c.c0⁻¹ * (ex (2 * p) * c.lam) ^ D * (c.C + c.C * M) * M * M
  refine Y_step hN μ M _ hM _ _ _ MeasurableSet.empty _ _ fun y hy _ => Y_step hN μ M _ hM _ _ _ (by simpa using mN x) _ _ fun z hz l => ?_
  --> y : Ω;  hy : y ∈ N x \ ∅;  z : Ω;  hz : z ∈ N y \ (∅ ∪ N x);  l : ℕ
  --> ⊢ Y N μ m (D + 1) (N y \ (∅ ∪ N x)) (∅ ∪ N x ∪ N y) z l ≤ c.c0⁻¹ * (ex (2 * p) * c.lam) ^ D * (c.C + c.C * M)
  have hF : MeasurableSet (∅ ∪ N x ∪ N y) := by simpa using (mN x).union (mN y)
  have h1 : ∀ u, ex (-(l * μ.real (N y \ (∅ ∪ N x) ∩ N u))) ≤ 1 := fun u => ENNReal.ofReal_le_one.2 (Real.exp_le_one_iff.2 (neg_nonpos.2 (by positivity)))
  refine (tangent hN μ c hs hν p hp0 hp D z _ _ hF h1).trans (mul_le_mul' le_rfl (add_le_add ?_ ?_))
  --> ⊢ c.lam * ∫⁻ (u : Ω) in (∅ ∪ N x ∪ N y ∪ N z)ᶜ, c.β z u ∂ν ≤ c.C
  · exact (mul_le_of_le_one_left' c.lam_lt.le).trans ((lintegral_mono_set (compl_subset_compl.2 (union_subset_union_left _ subset_union_right))).trans
      ((le_add_self.trans le_self_add).trans (bd x y z hy.1 hz.1 fun h => hz.2 (Or.inr h))))
  --> ⊢ ↑m * ∫⁻ (z_1 : Ω) in N z \ (∅ ∪ N x ∪ N y), ex (-(↑l * μ.real (N y \ (∅ ∪ N x) ∩ N z_1))) * c.V (∅ ∪ N x ∪ N y) z z_1 ∂μ ≤ c.C * M
  · calc _ ≤ m * ∫⁻ u in N z, c.C ∂μ := mul_le_mul' le_rfl ((setLIntegral_mono' ((mN z).diff hF) fun u hu => (mul_le_of_le_one_left' (h1 u)).trans
          ((c.V_mono subset_union_right z u).trans (bd y z u hz.1 hu.1 fun h => hu.2 (Or.inr h)))).trans (lintegral_mono_set fun x h => h.1))
      _ ≤ _ := by rw [setLIntegral_const, mul_left_comm]; /-> ⊢ c.C * (↑m * μ (N z)) ≤ c.C * M -/ grw [hM]

include hN c in
theorem subcritical (hs : ∀ a b, a ∈ N b → b ∈ N a) (μ : ℕ → Measure Ω) [∀ n, IsProbabilityMeasure (μ n)]
    (hν : ∀ n : ℕ, ((n + 2 : ℕ) : ℝ≥0∞) • μ n ≤ ν) (M : ℝ≥0∞) (hM' : M ≠ ⊤) (hM : ∀ y, ν (N y) ≤ M) :
    Filter.Tendsto (fun n => Measure.pi (fun _ => μ n) {ω : Fin (n + 2) → Ω | Relation.ReflTransGen (fun i j => ω j ∈ N (ω i)) 0 1}) Filter.atTop (nhds 0) := by
  have hM2 : ∀ n y, ((n + 2 : ℕ) : ℝ≥0∞) * μ n (N y) ≤ M := fun n y => (hν n (N y)).trans (hM y)
  let p := fun n : ℕ => (M.toReal + 1) / (n + 2 : ℕ)
  have hp : Filter.Tendsto p Filter.atTop (nhds 0) := (tendsto_const_div_atTop_nhds_zero_nat _).comp (Filter.tendsto_add_atTop_nat 2)
  have hc : c.c0⁻¹ ≠ ⊤ := ENNReal.inv_ne_top.2 c.c0_pos
  have hC := c.C_ne
  --> hC : c.C ≠ ∞
  have hl : c.lam ≠ ⊤ := c.lam_lt.ne_top
  have hX : c.c0⁻¹ * (c.C + c.C * M) * M * M ≠ ⊤ := by finiteness
  refine ENNReal.tendsto_nhds_zero.2 fun ε hε => ?_
  --> ε : ℝ≥0∞;  hε : ε > 0  ⊢ ∀ᶠ (x : ℕ) in Filter.atTop, (Measure.pi fun x_1 => μ x) … ≤ ε
  obtain ⟨D, hD⟩ := ((ENNReal.Tendsto.mul_const (ENNReal.tendsto_pow_atTop_nhds_zero_of_lt_one c.lam_lt) (Or.inr hX)).eventually (gt_mem_nhds (by simpa using hε))).exists
  --> D : ℕ;  hD : c.lam ^ D * (c.c0⁻¹ * (c.C + c.C * M) * M * M) < ε
  let f := fun p : ℝ => ex ((D + 5 : ℕ) * ((D + 3 : ℕ) * p) + D * (2 * p)) * (c.lam ^ D * (c.c0⁻¹ * (c.C + c.C * M) * M * M)) + ENNReal.ofReal p * (M + 1) ^ (D + 3)
  have hf : Continuous f := ((ENNReal.continuous_mul_const (by finiteness)).comp (ENNReal.continuous_ofReal.comp (by fun_prop))).add
    ((ENNReal.continuous_mul_const (by finiteness)).comp ENNReal.continuous_ofReal)
  filter_upwards [((hf.tendsto 0).comp hp).eventually (gt_mem_nhds (show f 0 < ε by simpa [f, ex] using hD))] with n hn
  --> n : ℕ;  hn : (f ∘ p) n < ε
  --> ⊢ (Measure.pi fun x => μ n) {ω | Relation.ReflTransGen (fun i j => ω j ∈ N (ω i)) 0 1} ≤ ε
  refine le_trans (joined_le hN (μ n) c hs (hν n) (p n) (by positivity) (fun y => ?_) M (hM2 n) 0 1 (by simp) D) (le_trans (le_of_eq ?_) hn.le)
  --> y : Ω  ⊢ (μ n).real (N y) ≤ p n
  · have := ENNReal.toReal_mono hM' (hM2 n y)
    --> this : (↑(n + 2) * (μ n) (N y)).toReal ≤ M.toReal
    rw [ENNReal.toReal_mul, ENNReal.toReal_natCast] at this
    --> this : ↑(n + 2) * ((μ n) (N y)).toReal ≤ M.toReal
    rw [le_div_iff₀ (by positivity), Measure.real]; /-> ⊢ ((μ n) (N y)).toReal * ↑(n + 2) ≤ M.toReal + 1 -/ linarith
  --> ⊢ ex (↑(D + 5) * (↑(D + 3) * p n)) * (c.c0⁻¹ * (ex (2 * p n) * c.lam) ^ D * (c.C + c.C * M) * M * M) + ENNReal.ofReal (p n) * (M + 1) ^ (D + 3) = (f ∘ p) n
  · have : ex (D * (2 * p n)) = ex (2 * p n) ^ D := by rw [ex, Real.exp_nat_mul, ENNReal.ofReal_pow (Real.exp_pos _).le]; /-> ⊢ ENNReal.ofReal (Real.exp (2 * p n)) ^ D = ex (2 * p n) ^ D -/ rfl
    simp only [Function.comp, f, ex_add, this]; /-> ⊢ … = ex (↑(D + 5) * (↑(D + 3) * p n)) * ex (2 * p n) ^ D * (c.lam ^ D * (c.c0⁻¹ * (c.C + c.C * M) * M * M)) + ENNReal.ofReal (p n) * (M + 1) ^ (D + 3) -/ ring

end Sticks
end

/-! # Wires in moving frames: when they cross, and the measure of a box of them -/
noncomputable section
namespace Sticks
open Set Real
open scoped ENNReal

/-- A wire is its angle and its centre. -/
abbrev St := ℝ × ℝ × ℝ
def dir (ω : ℝ) : ℝ × ℝ := (cos ω, sin ω)
def Ok (s : St) : Prop := s.1 ∈ Icc 0 (spread * π)
def On (s : St) (P : ℝ × ℝ) : Prop := Ok s ∧ ∃ r ∈ Icc (-(1 / 2) : ℝ) (1 / 2), P = s.2 + r • dir s.1
def Nb (y : St) : Set St := {z | ∃ P, On y P ∧ On z P}
/-- The wire runs from `P + (e - 1) • dir ω` to `P + e • dir ω`. -/
def At (s : St) (P : ℝ × ℝ) (ω e : ℝ) : Prop := Ok s ∧ sin (s.1 - ω) = 0 ∧ s.2 = P + (e - 1 / 2) • dir ω
def Sign (ε : ℝ) : Prop := ε = 1 ∨ ε = -1
def tau (ε : ℝ) (s : St) : ℝ := ε * (s.1 - spread * π / 2)

lemma spread_pos : 0 < spread := by unfold spread; norm_num
lemma spread_le : spread ≤ 1 := by unfold spread; /-> ⊢ 1 ≤ 1 -/ norm_num
@[fun_prop] lemma dir_cont : Continuous dir := by unfold dir; fun_prop
lemma Sign.neg {ε : ℝ} (h : Sign ε) : Sign (-ε) := by rcases h with rfl | rfl <;> simp [Sign]
lemma Nb_symm (a b : St) (h : a ∈ Nb b) : b ∈ Nb a := h.imp fun _ h => h.symm

lemma dir_even {ω ω' ε : ℝ} (hε : Sign ε) (k : ℤ) (h : ω' = ω + ε * (2 * k * π)) : dir ω' = dir ω := by
  rcases hε with rfl | rfl
  --> h : ω' = ω + 1 * (2 * ↑k * π)
  · rw [show ω' = ω + k * (2 * π) by linarith]; /-> ⊢ dir (ω + ↑k * (2 * π)) = dir ω -/ simp [dir]
  --> h : ω' = ω + -1 * (2 * ↑k * π)
  · rw [show ω' = ω - k * (2 * π) by linarith]; /-> ⊢ dir (ω - ↑k * (2 * π)) = dir ω -/ simp [dir]
lemma dir_odd {ω ω' ε : ℝ} (hε : Sign ε) (k : ℤ) (h : ω' = ω + ε * ((2 * k + 1) * π)) : dir ω' = -dir ω := by
  rw [dir_even (ω := ω + ε * π) (ω' := ω') hε k (by linarith)]
  --> ⊢ dir (ω + ε * π) = -dir ω
  rcases hε with rfl | rfl <;> simp [dir, ← sub_eq_add_neg]
lemma par_dir {α ω : ℝ} (h : sin (α - ω) = 0) : dir α = dir ω ∨ dir α = -dir ω := by
  obtain ⟨n, hn⟩ := sin_eq_zero_iff.1 h
  --> n : ℤ;  hn : ↑n * π = α - ω
  obtain ⟨k, rfl | rfl⟩ := n.even_or_odd' <;> push_cast at hn
  --> k : ℤ;  hn : 2 * ↑k * π = α - ω
  · exact Or.inl (dir_even (Or.inl rfl) k (by linarith))
  --> k : ℤ;  hn : (2 * ↑k + 1) * π = α - ω
  · exact Or.inr (dir_odd (Or.inl rfl) k (by linarith))
lemma par_add {a b c : ℝ} (ha : sin a = 0) (hb : sin b = 0) (h : c = a + b) : sin c = 0 := by simp [h, sin_add, ha, hb]
lemma Sign.sin {ε : ℝ} (h : Sign ε) (x : ℝ) : sin (ε * x) = ε * sin x := by rcases h with rfl | rfl <;> simp

variable {s y z w : St} {P : ℝ × ℝ} {ω ω' e e' ε : ℝ}
lemma At.move (h : At s P ω e) (l : ℝ) : At s (P + l • dir ω) ω (e - l) := ⟨h.1, h.2.1, by rw [h.2.2]; /-> ⊢ P + (e - 1 / 2) • dir ω = P + l • dir ω + (e - l - 1 / 2) • dir ω -/ module⟩
lemma At.turn (h : At s P ω e) (hd : dir ω' = dir ω) : At s P ω' e := by
  refine ⟨h.1, ?_, hd ▸ h.2.2⟩
  --> ⊢ sin (s.1 - ω') = 0
  simp only [dir, Prod.mk.injEq] at hd
  --> hd : cos ω' = cos ω ∧ sin ω' = sin ω
  rw [sin_sub, hd.1, hd.2, ← sin_sub, h.2.1]
lemma At.flip (h : At s P ω e) (hd : dir ω' = -dir ω) : At s P ω' (1 - e) := by
  refine ⟨h.1, ?_, by rw [h.2.2, hd]; /-> ⊢ P + (e - 1 / 2) • dir ω = P + (1 - e - 1 / 2) • -dir ω -/ module⟩
  --> ⊢ sin (s.1 - ω') = 0
  simp only [dir, Prod.neg_mk, Prod.mk.injEq] at hd
  --> hd : cos ω' = -cos ω ∧ sin ω' = -sin ω
  have := h.2.1
  --> this : sin (s.1 - ω) = 0
  rw [sin_sub] at this ⊢; rw [hd.1, hd.2]; /-> this : sin s.1 * cos ω - cos s.1 * sin ω = 0  ⊢ sin s.1 * -cos ω - cos s.1 * -sin ω = 0 -/ linarith
lemma At.on (h : At s P ω e) (h0 : 0 ≤ e) (h1 : e ≤ 1) : On s P := by
  rcases par_dir h.2.1 with hd | hd
  --> hd : dir s.1 = dir ω
  · exact ⟨h.1, 1 / 2 - e, ⟨by linarith, by linarith⟩, by rw [h.2.2, hd]; /-> ⊢ P = P + (e - 1 / 2) • dir ω + (1 / 2 - e) • dir ω -/ module⟩
  --> hd : dir s.1 = -dir ω
  · exact ⟨h.1, e - 1 / 2, ⟨by linarith, by linarith⟩, by rw [h.2.2, hd]; /-> ⊢ P = P + (e - 1 / 2) • dir ω + (e - 1 / 2) • -dir ω -/ module⟩
lemma On.at (h : On s P) (hω : sin (s.1 - ω) = 0) : ∃ e, 0 ≤ e ∧ e ≤ 1 ∧ At s P ω e := by
  obtain ⟨ok, r, ⟨h0, h1⟩, rfl⟩ := h
  --> ok : Ok s;  r : ℝ;  h0 : -(1 / 2) ≤ r;  h1 : r ≤ 1 / 2
  --> ⊢ ∃ e, 0 ≤ e ∧ e ≤ 1 ∧ At s (s.2 + r • dir s.1) ω e
  rcases par_dir hω with hd | hd
  --> hd : dir s.1 = dir ω
  · exact ⟨1 / 2 - r, by linarith, by linarith, ok, hω, by rw [hd]; /-> ⊢ s.2 = s.2 + r • dir ω + (1 / 2 - r - 1 / 2) • dir ω -/ module⟩
  --> hd : dir s.1 = -dir ω
  · exact ⟨1 / 2 + r, by linarith, by linarith, ok, hω, by rw [hd]; /-> ⊢ s.2 = s.2 + r • -dir ω + (1 / 2 + r - 1 / 2) • dir ω -/ module⟩
lemma At.child (h : At y P ω e) (hz : z ∈ Nb y) : ∃ l, e - 1 ≤ l ∧ l ≤ e ∧ On z (P + l • dir ω) := by
  obtain ⟨Q, hy, hz⟩ := hz
  --> Q : ℝ × ℝ;  hy : On y Q;  hz : On z Q
  obtain ⟨e', h0, h1, h'⟩ := hy.at h.2.1
  --> e' : ℝ;  h0 : 0 ≤ e';  h1 : e' ≤ 1;  h' : At y Q ω e'
  refine ⟨e - e', by linarith, by linarith, ?_⟩
  --> ⊢ On z (P + (e - e') • dir ω)
  convert hz using 1
  --> ⊢ P + (e - e') • dir ω = Q
  linear_combination (norm := module) h'.2.2 - h.2.2

lemma dir_split (hε : Sign ε) (ω φ γ : ℝ) : sin γ • dir (ω + ε * φ) = sin (γ - φ) • dir ω + sin φ • dir (ω + ε * γ) := by
  rcases hε with rfl | rfl <;> ext <;> simp [dir, sin_add, cos_add, sin_sub] <;> ring

lemma meet {a b c l1 l2 v : ℝ} (hε : Sign ε) (hw : At w P ω v)
    (hz : At z (P + l1 • dir (ω + ε * a) + l2 • dir (ω + ε * a + ε * b)) (ω + ε * a + ε * b + ε * c) e) (hS : sin (a + b + c) ≠ 0)
    (h1 : v - (l1 * sin (b + c) + l2 * sin c) / sin (a + b + c) ∈ Icc 0 1)
    (h2 : e + (l2 * sin (b + a) + l1 * sin a) / sin (a + b + c) ∈ Icc 0 1) : z ∈ Nb w := by
  refine ⟨_, (hw.move _).on h1.1 h1.2, ?_⟩
  --> ⊢ On z (P + ((l1 * sin (b + c) + l2 * sin c) / sin (a + b + c)) • dir ω)
  rw [← sub_neg_eq_add] at h2
  --> h2 : e - -((l2 * sin (b + a) + l1 * sin a) / sin (a + b + c)) ∈ Icc 0 1
  convert (hz.move _).on h2.1 h2.2 using 1
  --> ⊢ P + … = P + l1 • dir (ω + ε * a) + l2 • dir (ω + ε * a + ε * b) + -((l2 * sin (b + a) + l1 * sin a) / sin (a + b + c)) • dir (ω + ε * a + ε * b + ε * c)
  have e1 := (eq_inv_smul_iff₀ hS).2 (dir_split hε ω a (a + b + c))
  --> e1 : dir (ω + ε * a) = (sin (a + b + c))⁻¹ • (sin (a + b + c - a) • dir ω + sin a • dir (ω + ε * (a + b + c)))
  have e2 := (eq_inv_smul_iff₀ hS).2 (dir_split hε ω (b + a) (a + b + c))
  --> e2 : dir (ω + ε * (b + a)) = (sin (a + b + c))⁻¹ • (sin (a + b + c - (b + a)) • dir ω + sin (b + a) • dir (ω + ε * (a + b + c)))
  rw [show ω + ε * a + ε * b + ε * c = ω + ε * (a + b + c) by ring, show ω + ε * a + ε * b = ω + ε * (b + a) by ring, e1, e2,
    show a + b + c - a = b + c by ring, show a + b + c - (b + a) = c by ring]
  --> ⊢ … = P + l1 • (sin (a + b + c))⁻¹ • (sin (b + c) • dir ω + sin a • dir (ω + ε * (a + b + c))) + l2 • (sin (a + b + c))⁻¹ • (sin c • dir ω + sin (b + a) • dir (ω + ε * (a + b + c))) + … • dir (ω + ε * (a + b + c))
  module

lemma closed_exists {X Z : Type} [TopologicalSpace X] [TopologicalSpace Z] {K : Set X} (hK : IsCompact K) {p : X → Z → Prop}
    (h : IsClosed {q : X × Z | p q.1 q.2}) : IsClosed {z | ∃ x ∈ K, p x z} := by
  have := isCompact_iff_compactSpace.1 hK
  --> this : CompactSpace ↑K
  convert isClosedMap_snd_of_compactSpace (X := K) _ (h.preimage (f := fun q : K × Z => (q.1.1, q.2)) (by fun_prop))
  --> ⊢ {z | ∃ x ∈ K, p x z} = Prod.snd '' (fun q => (↑q.1, q.2)) ⁻¹' {q | p q.1 q.2}
  ext; /-> x✝ : Z  ⊢ x✝ ∈ {z | ∃ x ∈ K, p x z} ↔ x✝ ∈ Prod.snd '' (fun q => (↑q.1, q.2)) ⁻¹' {q | p q.1 q.2} -/ simp
lemma ok_closed {X : Type} [TopologicalSpace X] {f : X → St} (h : Continuous f) : IsClosed {x | Ok (f x)} :=
  isClosed_Icc.preimage h.fst
lemma Nb_meas : Measurable fun p : St × St => p.2 ∈ Nb p.1 := by
  refine measurableSet_setOfPred.1 (IsClosed.measurableSet ?_)
  --> ⊢ IsClosed {a | a.2 ∈ Nb a.1}
  convert ((ok_closed continuous_fst).inter (ok_closed continuous_snd)).inter (closed_exists ((isCompact_Icc (a := -(1 / 2 : ℝ)) (b := 1 / 2)).prod (isCompact_Icc (a := -(1 / 2 : ℝ)) (b := 1 / 2)))
    (p := fun r (p : St × St) => p.1.2 + r.1 • dir p.1.1 = p.2.2 + r.2 • dir p.2.1) (isClosed_eq (by fun_prop) (by fun_prop))) using 1
  --> ⊢ {a | a.2 ∈ Nb a.1} = {x | Ok x.1} ∩ {x | Ok x.2} ∩ {z | ∃ x ∈ Icc (-(1 / 2)) (1 / 2) ×ˢ Icc (-(1 / 2)) (1 / 2), z.1.2 + x.1 • dir z.1.1 = z.2.2 + x.2 • dir z.2.1}
  ext p; constructor
  --> p : St × St  ⊢ p ∈ {a | a.2 ∈ Nb a.1} → p ∈ …
  · rintro ⟨P, ⟨h1, r, hr, rfl⟩, h2, s, hs, h⟩; /-> h1 : Ok p.1;  r : ℝ;  hr : r ∈ Icc (-(1 / 2)) (1 / 2);  h2 : Ok p.2;  s : ℝ;  hs : s ∈ Icc (-(1 / 2)) (1 / 2);  h : p.1.2 + r • dir p.1.1 = p.2.2 + s • dir p.2.1 -/ exact ⟨⟨h1, h2⟩, (r, s), ⟨hr, hs⟩, h⟩
  --> p : St × St  ⊢ p ∈ … → p ∈ {a | a.2 ∈ Nb a.1}
  · rintro ⟨⟨h1, h2⟩, r, hr, h⟩; /-> h1 : p ∈ {x | Ok x.1};  h2 : p ∈ {x | Ok x.2};  r : ℝ × ℝ;  hr : r ∈ Icc (-(1 / 2)) (1 / 2) ×ˢ Icc (-(1 / 2)) (1 / 2);  h : p.1.2 + r.1 • dir p.1.1 = p.2.2 + r.2 • dir p.2.1 -/ exact ⟨_, ⟨h1, _, hr.1, rfl⟩, h2, _, hr.2, h⟩

lemma Nb_vol (y : St) : volume (Nb y) ≤ volume (Icc 0 (spread * π)) * volume (Metric.closedBall (0 : ℝ × ℝ) 1) := by
  rw [← Measure.addHaar_closedBall_center volume y.2, ← Measure.prod_prod]
  --> ⊢ volume (Nb y) ≤ (volume.prod volume) (Icc 0 (spread * π) ×ˢ Metric.closedBall y.2 1)
  refine measure_mono ?_
  --> ⊢ Nb y ⊆ Icc 0 (spread * π) ×ˢ Metric.closedBall y.2 1
  rintro z ⟨P, ⟨_, r, hr, rfl⟩, h2, s, hs, h⟩
  --> z : St;  left✝ : Ok y;  r : ℝ;  hr : r ∈ Icc (-(1 / 2)) (1 / 2);  h2 : Ok z;  s : ℝ
  --> hs : s ∈ Icc (-(1 / 2)) (1 / 2);  h : y.2 + r • dir y.1 = z.2 + s • dir z.1
  --> ⊢ z ∈ Icc 0 (spread * π) ×ˢ Metric.closedBall y.2 1
  have : ∀ r ∈ Icc (-(1 / 2) : ℝ) (1 / 2), ∀ a, ‖r • dir a‖ ≤ 1 / 2 := fun r hr a => by
    --> hr✝ : r✝ ∈ Icc (-(1 / 2)) (1 / 2);  h : y.2 + r✝ • dir y.1 = z.2 + s • dir z.1;  a : ℝ
    --> ⊢ ‖r • dir a‖ ≤ 1 / 2
    rw [norm_smul]
    --> ⊢ ‖r‖ * ‖dir a‖ ≤ 1 / 2
    exact (mul_le_of_le_one_right (norm_nonneg _) (max_le (abs_cos_le_one _) (abs_sin_le_one _))).trans (abs_le.2 hr)
  refine ⟨h2, ?_⟩
  --> ⊢ z.2 ∈ Metric.closedBall y.2 1
  rw [mem_closedBall_iff_norm, show z.2 - y.2 = r • dir y.1 - s • dir z.1 by linear_combination (norm := module) -h]
  --> ⊢ ‖r • dir y.1 - s • dir z.1‖ ≤ 1
  linarith [norm_sub_le (r • dir y.1) (s • dir z.1), this r hr y.1, this s hs z.1]

lemma gram_vol (P : ℝ × ℝ) (a b l0 l1 e0 e1 : ℝ) :
    volume ((fun q : ℝ × ℝ => P + (q.1 • dir a + q.2 • dir b)) '' Icc l0 l1 ×ˢ Icc e0 e1) =
      ENNReal.ofReal |sin (b - a)| * (ENNReal.ofReal (l1 - l0) * ENNReal.ofReal (e1 - e0)) := by
  have : (fun q : ℝ × ℝ => q.1 • dir a + q.2 • dir b) = Matrix.toLin (Module.Basis.finTwoProd ℝ) (Module.Basis.finTwoProd ℝ) !![cos a, cos b; sin a, sin b] := by
    ext q <;> simp [Matrix.toLin_finTwoProd_apply, dir, mul_comm]
  rw [← image_image (P + ·), image_add_left, measure_preimage_add, this, Measure.addHaar_image_linearMap, LinearMap.det_toLin,
    Measure.volume_eq_prod, Measure.prod_prod, Matrix.det_fin_two_of, volume_Icc, volume_Icc, sin_sub, mul_comm (cos a)]

/-- The wires whose angle in the frame is in `I`, and whose other two coordinates are in intervals. -/
def Box (P : ℝ × ℝ) (ω ε : ℝ) (φ : ℝ → ℝ) (I : Set ℝ) (l0 l1 e0 e1 : ℝ) : Set St :=
  {z | ∃ q ∈ I ×ˢ Icc l0 l1 ×ˢ Icc e0 e1, At z (P + q.2.1 • dir (φ q.1)) (ω + ε * q.1) q.2.2}

lemma box_meas {φ : ℝ → ℝ} (hφ : Continuous φ) {I : Set ℝ} (hI : IsCompact I) {l0 l1 e0 e1 : ℝ} : MeasurableSet (Box P ω ε φ I l0 l1 e0 e1) :=
  (closed_exists (hI.prod (isCompact_Icc.prod isCompact_Icc)) ((ok_closed continuous_snd).and
    ((isClosed_eq (by fun_prop) (by fun_prop)).and (isClosed_eq (by fun_prop) (by fun_prop))))).measurableSet

lemma box_vol (hε : Sign ε) {φ : ℝ → ℝ} (hφ : Continuous φ) {I : Set ℝ} (hI : IsCompact I) (l0 l1 e0 e1 : ℝ) :
    volume (Box P ω ε φ I l0 l1 e0 e1) ≤ (∫⁻ θ in I, ENNReal.ofReal |sin (ω + ε * θ - φ θ)|) * (ENNReal.ofReal (l1 - l0) * ENNReal.ofReal (e1 - e0)) := by
  let B : Set St := (fun q : St => (ω + ε * q.1, P - (1 / 2 : ℝ) • dir (ω + ε * q.1) + (q.2.1 • dir (φ q.1) + q.2.2 • dir (ω + ε * q.1)))) '' I ×ˢ Icc l0 l1 ×ˢ Icc e0 e1
  have hB : MeasurableSet B := ((hI.prod (isCompact_Icc.prod isCompact_Icc)).image (by fun_prop)).measurableSet
  let C := fun k : ℤ => B ∩ Prod.fst ⁻¹' Ico (k • π) ((k + 1) • π)
  have h0 : volume (({π} : Set ℝ) ×ˢ (univ : Set (ℝ × ℝ))) = 0 := by rw [Measure.volume_eq_prod, Measure.prod_prod]; /-> ⊢ volume {π} * volume univ = 0 -/ simp
  have : (volume : Measure St).IsAddLeftInvariant := Measure.prod.instIsAddLeftInvariant
  calc _ ≤ volume (⋃ k : ℤ, (fun z : St => (k * π, 0) + z) ⁻¹' C k) := by
        rw [← measure_sdiff_null h0]
        --> ⊢ volume (Box P ω ε φ I l0 l1 e0 e1 \ {π} ×ˢ univ) ≤ volume (⋃ k, (fun z => (↑k * π, 0) + z) ⁻¹' C k)
        refine measure_mono ?_
        --> ⊢ Box P ω ε φ I l0 l1 e0 e1 \ {π} ×ˢ univ ⊆ ⋃ k, (fun z => (↑k * π, 0) + z) ⁻¹' C k
        rintro z ⟨⟨q, hq, ok, h1, h2⟩, hz⟩
        --> z : ℝ × ℝ × ℝ;  hz : z ∉ {π} ×ˢ univ;  q : ℝ × ℝ × ℝ;  hq : q ∈ I ×ˢ Icc l0 l1 ×ˢ Icc e0 e1
        --> ok : Ok z;  h1 : sin (z.1 - (ω + ε * q.1)) = 0
        --> h2 : z.2 = P + q.2.1 • dir (φ q.1) + (q.2.2 - 1 / 2) • dir (ω + ε * q.1)
        --> ⊢ z ∈ ⋃ k, (fun z => (↑k * π, 0) + z) ⁻¹' C k
        obtain ⟨k, hk⟩ := sin_eq_zero_iff.1 h1
        --> k : ℤ;  hk : ↑k * π = z.1 - (ω + ε * q.1)
        have : z.1 < π := lt_of_le_of_ne (ok.2.trans (mul_le_of_le_one_left pi_pos.le spread_le)) (by simpa using hz)
        refine mem_iUnion.2 ⟨-k, ⟨q, hq, Prod.ext (by simp; linarith) (by simp only [Prod.snd_add, h2]; module)⟩, ?_⟩
        --> ⊢ (fun z => (↑(-k) * π, 0) + z) z ∈ Prod.fst ⁻¹' Ico (-k • π) ((-k + 1) • π)
        have := ok.1
        --> this : 0 ≤ z.1
        simp; /-> ⊢ 0 ≤ z.1 ∧ z.1 < ↑k * π + (-↑k + 1) * π -/ constructor <;> linarith
    _ ≤ ∑' k, volume (C k) := (measure_iUnion_le _).trans (by simp only [measure_preimage_add, le_rfl])
    _ ≤ volume B := by
        rw [← measure_iUnion (fun i j h => ((pairwise_disjoint_Ico_zsmul π h).preimage Prod.fst).mono inter_subset_right inter_subset_right)
          fun k => hB.inter (measurable_fst measurableSet_Ico)]
        --> ⊢ volume (⋃ i, B ∩ Prod.fst ⁻¹' (fun n => Ico (n • π) ((n + 1) • π)) i) ≤ volume B
        exact measure_mono (iUnion_subset fun k => inter_subset_left)
    _ = ∫⁻ θ, volume (Prod.mk (ω + ε * θ) ⁻¹' B) := by
        rw [Measure.volume_eq_prod, Measure.prod_apply hB, ← lintegral_add_left_eq_self _ ω]
        --> ⊢ ∫⁻ (x : ℝ), volume (Prod.mk (ω + x) ⁻¹' B) ∂volume = ∫⁻ (θ : ℝ), volume (Prod.mk (ω + ε * θ) ⁻¹' B)
        rcases hε with h | h
        --> h : ε = 1
        · simp only [h, one_mul]
        --> h : ε = -1
        · rw [← lintegral_neg_eq_self]; /-> ⊢ ∫⁻ (x : ℝ), volume (Prod.mk (ω + -x) ⁻¹' B) ∂volume = ∫⁻ (θ : ℝ), volume (Prod.mk (ω + ε * θ) ⁻¹' B) -/ simp only [h, neg_one_mul]
    _ ≤ _ := by
        rw [← lintegral_mul_const' _ _ (by finiteness), ← lintegral_indicator hI.measurableSet]
        --> ⊢ … ≤ ∫⁻ (a : ℝ), I.indicator (fun a => ENNReal.ofReal |sin (ω + ε * a - φ a)| * …) a ∂volume
        refine lintegral_mono fun θ => ?_
        --> θ : ℝ  ⊢ volume (Prod.mk (ω + ε * θ) ⁻¹' B) ≤ I.indicator … θ
        have key : ∀ Q ∈ Prod.mk (ω + ε * θ) ⁻¹' B, θ ∈ I ∧
            Q ∈ (fun q : ℝ × ℝ => P - (1 / 2 : ℝ) • dir (ω + ε * θ) + (q.1 • dir (φ θ) + q.2 • dir (ω + ε * θ))) '' Icc l0 l1 ×ˢ Icc e0 e1 := by
          rintro Q ⟨q, hq, h⟩
          --> Q : ℝ × ℝ;  q : St;  hq : q ∈ I ×ˢ Icc l0 l1 ×ˢ Icc e0 e1
          --> h : (fun q => (ω + ε * q.1, P - (1 / 2) • dir (ω + ε * q.1) + (q.2.1 • dir (φ q.1) + q.2.2 • dir (ω + ε * q.1)))) q = (ω + ε * θ, Q)
          obtain ⟨h1, h2⟩ := Prod.mk.inj h
          --> h1 : ω + ε * q.1 = ω + ε * θ
          --> h2 : P - (1 / 2) • dir (ω + ε * q.1) + (q.2.1 • dir (φ q.1) + q.2.2 • dir (ω + ε * q.1)) = Q
          obtain rfl : q.1 = θ := by rcases hε with h | h <;> rw [h] at h1 <;> linarith
          --> ⊢ q.1 ∈ I ∧ Q ∈ (fun q_1 => P - (1 / 2) • dir (ω + ε * q.1) + (q_1.1 • dir (φ q.1) + q_1.2 • dir (ω + ε * q.1))) '' Icc l0 l1 ×ˢ Icc e0 e1
          exact ⟨hq.1, q.2, hq.2, h2⟩
        by_cases h : θ ∈ I
        --> h : θ ∈ I
        · rw [indicator_of_mem h]; /-> ⊢ volume (Prod.mk (ω + ε * θ) ⁻¹' B) ≤ ENNReal.ofReal |sin (ω + ε * θ - φ θ)| * … -/ exact (measure_mono fun Q hQ => (key Q hQ).2).trans (gram_vol ..).le
        --> h : θ ∉ I
        · rw [eq_empty_of_forall_notMem fun Q hQ => h (key Q hQ).1]; /-> ⊢ volume ∅ ≤ … -/ simp

/-- A sinusoid plus a constant is nearly determined by the ends of a short interval. -/
lemma between (g : ℝ → ℝ) (A B C L m : ℝ) {a w x : ℝ} (hg : ∀ x, g x = A * sin x + B * cos x + C) (hC : |C| ≤ L) (hm : 0 ≤ m) (hw : w ≤ 1)
    (hx : x ∈ Icc a (a + w)) (h0 : m + L * (w ^ 2 / 7) ≤ g a) (h1 : m + L * (w ^ 2 / 7) ≤ g (a + w)) : m ≤ g x := by
  have hL : 0 ≤ L := (abs_nonneg _).trans hC
  have hm' : 0 ≤ L * (w ^ 2 / 7) := by positivity
  rcases hx.1.eq_or_lt with rfl | hlt
  --> hx : a ∈ Icc a (a + w)  ⊢ m ≤ g a
  · linarith
  --> hlt : a < x
  have pi3 := pi_gt_three
  --> pi3 : 3 < π
  have hx2 := hx.2
  --> hx2 : x ≤ a + w
  have hs : 0 < sin w := sin_pos_of_pos_of_lt_pi (by linarith) (by linarith)
  have hp : 0 ≤ sin (a + w - x) := sin_nonneg_of_nonneg_of_le_pi (by linarith) (by linarith)
  have hq : 0 ≤ sin (x - a) := sin_nonneg_of_nonneg_of_le_pi (by linarith) (by linarith)
  have id : sin w * (g x - C) = sin (a + w - x) * (g a - C) + sin (x - a) * (g (a + w) - C) := by
    rw [show sin w = sin (a + w - a) by simp]; simp only [hg, sin_sub]; /-> ⊢ (sin (a + w) * cos a - cos (a + w) * sin a) * (A * sin x + B * cos x + C - C) = (sin (a + w) * cos x - cos (a + w) * sin x) * (A * sin a + B * cos a + C - C) + (sin x * cos a - cos x * sin a) * (A * sin (a + w) + B * cos (a + w) + C - C) -/ ring
  have lo : sin w ≤ sin (a + w - x) + sin (x - a) := by
    rw [show sin w = sin (a + w - x + (x - a)) by congr 1; ring, sin_add]; /-> ⊢ sin (a + w - x) * cos (x - a) + cos (a + w - x) * sin (x - a) ≤ sin (a + w - x) + sin (x - a) -/ nlinarith [cos_le_one (x - a), cos_le_one (a + w - x)]
  have hi : sin (a + w - x) + sin (x - a) ≤ (1 + w ^ 2 / 7) * sin w := by
    have h2 : 0 ≤ sin (w / 2) := sin_nonneg_of_nonneg_of_le_pi (by linarith) (by linarith)
    have h3 : 1 ≤ (1 + w ^ 2 / 7) * cos (w / 2) := by
      have : w ^ 2 ≤ 1 := by nlinarith
      nlinarith [one_sub_sq_div_two_le_cos (x := w / 2), sq_nonneg w]
    rw [show sin w = sin (2 * (w / 2)) by congr 1; ring, sin_two_mul, show a + w - x = w / 2 + (a + w / 2 - x) by ring, show x - a = w / 2 - (a + w / 2 - x) by ring, sin_add, sin_sub (w / 2)]
    --> ⊢ sin (w / 2) * cos (a + w / 2 - x) + cos (w / 2) * sin (a + w / 2 - x) + (sin (w / 2) * cos (a + w / 2 - x) - cos (w / 2) * sin (a + w / 2 - x)) ≤ (1 + w ^ 2 / 7) * (2 * sin (w / 2) * cos (w / 2))
    nlinarith [cos_le_one (a + w / 2 - x)]
  refine le_of_mul_le_mul_left ?_ hs
  --> ⊢ sin w * m ≤ sin w * g x
  linarith [mul_le_mul_of_nonneg_left h0 hp, mul_le_mul_of_nonneg_left h1 hq, mul_le_mul_of_nonneg_left lo (add_nonneg hm hm'),
    mul_le_mul_of_nonneg_left hi hL, mul_le_mul_of_nonneg_left (le_of_abs_le hC) (sub_nonneg.2 lo)]

lemma corners (X A B L : ℝ) {a b c wa wb wc x y z : ℝ} (hL : |A| + |B| ≤ L) (ha : wa ≤ 1) (hb : wb ≤ 1) (hc : wc ≤ 1)
    (hx : x ∈ Icc a (a + wa)) (hy : y ∈ Icc b (b + wb)) (hz : z ∈ Icc c (c + wc))
    (h : ∀ x y z, x = a ∨ x = a + wa → y = b ∨ y = b + wb → z = c ∨ z = c + wc →
      L * (wa ^ 2 / 7) + L * (wb ^ 2 / 7) ≤ X * sin (x + y + z) + A * sin (y + z) + B * sin z) :
    0 ≤ X * sin (x + y + z) + A * sin (y + z) + B * sin z := by
  have hL0 : 0 ≤ L := le_trans (by positivity) hL
  have ab : ∀ A x : ℝ, |A * sin x| ≤ |A| := fun A x => by rw [abs_mul]; /-> hL : |A✝| + |B| ≤ L;  hx : x✝ ∈ Icc a (a + wa);  h : ∀ (x y z : ℝ), x = a ∨ x = a + wa → y = b ∨ y = b + wb → z = c ∨ z = c + wc → L * (wa ^ 2 / 7) + L * (wb ^ 2 / 7) ≤ X * sin (x + y + z) + A✝ * sin (y + z) + B * sin z  ⊢ |A| * |sin x| ≤ |A| -/ exact mul_le_of_le_one_right (abs_nonneg _) (abs_sin_le_one _)
  have h1 : ∀ x y, x = a ∨ x = a + wa → y = b ∨ y = b + wb → L * (wa ^ 2 / 7) + L * (wb ^ 2 / 7) ≤ X * sin (x + y + z) + A * sin (y + z) + B * sin z := fun x y p q =>
    between (fun z => X * sin (x + y + z) + A * sin (y + z) + B * sin z) (X * cos (x + y) + A * cos y + B) (X * sin (x + y) + A * sin y) 0 0 _
      (fun z => by simp only [sin_add]; ring) (by simp) (by positivity) hc hz (by simpa using h x y _ p q (Or.inl rfl)) (by simpa using h x y _ p q (Or.inr rfl))
  have h2 : ∀ x, x = a ∨ x = a + wa → L * (wa ^ 2 / 7) ≤ X * sin (x + y + z) + A * sin (y + z) + B * sin z := fun x p =>
    between (fun y => X * sin (x + y + z) + A * sin (y + z) + B * sin z) (X * cos (x + z) + A * cos z) (X * sin (x + z) + A * sin z) (B * sin z) L _
      (fun z => by simp only [sin_add, cos_add]; ring) (by linarith [ab B z, abs_nonneg A]) (by positivity) hb hy (h1 x _ p (Or.inl rfl)) (h1 x _ p (Or.inr rfl))
  exact between (fun x => X * sin (x + y + z) + A * sin (y + z) + B * sin z) (X * cos (y + z)) (X * sin (y + z)) (A * sin (y + z) + B * sin z) L _
      (fun z => by simp only [sin_add, cos_add]; ring) ((abs_add_le _ _).trans (by linarith [ab B z, ab A (y + z)])) le_rfl ha hx
      (by simpa using h2 _ (Or.inl rfl)) (by simpa using h2 _ (Or.inr rfl))

lemma sin_near (x h : ℝ) : sin (x + h) ≤ sin x + |cos x| * |h| + h * h / 2 := by
  have h1 : cos x * sin h ≤ |cos x| * |h| := (le_abs_self _).trans (by rw [abs_mul]; /-> ⊢ |cos x| * |sin h| ≤ |cos x| * |h| -/ exact mul_le_mul_of_nonneg_left abs_sin_le_abs (abs_nonneg _))
  rw [sin_add]; /-> ⊢ sin x * cos h + cos x * sin h ≤ sin x + |cos x| * |h| + h * h / 2 -/ nlinarith [one_sub_sq_div_two_le_cos (x := h), cos_le_one h, neg_one_le_sin x]

end Sticks
end

/-! # Cells, and what the geometric tables say about the wires in them -/
noncomputable section
namespace Numerics
open Set Real Sticks
open scoped ENNReal

/-- The unit of angle. -/
def du : ℝ := π / PS
def In (n i : ℕ) (x : ℝ) : Prop := i ≤ x * n ∧ x * n ≤ i + 1
def Ang (a w : ℕ) : Set ℝ := Icc (a * du) (a * du + w * du)
def Len (s i h : ℕ) (x : ℝ) : Prop := i ≤ (-1) ^ s * x * DD ∧ (-1) ^ s * x * DD ≤ i + h

lemma rpos (n : ℕ) (h : 0 < n := by decide) : (0 : ℝ) < n := Nat.cast_pos.2 h
lemma req (a b : ℕ) (h : a = b := by decide) : (a : ℝ) = b := congrArg _ h
lemma du_pos : 0 < du := div_pos pi_pos (rpos PS)
lemma PS_du : PS * du = π := mul_div_cancel₀ _ (rpos PS).ne'
lemma PH_du : PH * du = π / 2 := by rw [← PS_du, req PS (2 * PH)]; push_cast; /-> ⊢ ↑PH * du = 2 * ↑PH * du / 2 -/ ring
lemma dv {a b n : ℕ} (h : b < n) : (a * n + b) / n = a := by
  rw [add_comm, Nat.add_mul_div_right _ _ (by omega), Nat.div_eq_of_lt h, zero_add]
lemma md {a b n : ℕ} (h : b < n) : (a * n + b) % n = b := Nat.mul_add_mod_of_lt h
lemma idx_lt {a b m n : ℕ} (ha : a < m) (hb : b < n) : a * n + b < m * n := by nlinarith
lemma div_lt {a n : ℕ} (h : a < n) (r m : ℕ) (e : n = r * m := by decide) : a / r < m := Nat.div_lt_of_lt_mul (e ▸ h)
lemma cast_rev {i n : ℕ} (h : i < n) : ((n - 1 - i : ℕ) : ℝ) = n - 1 - i := by
  rw [Nat.cast_sub (by omega), Nat.cast_sub (by omega)]; /-> ⊢ ↑n - ↑1 - ↑i = ↑n - 1 - ↑i -/ simp
lemma cell (w : ℕ) {x : ℝ} (h0 : 0 ≤ x) (h1 : x ≤ w + 1) : ∃ i ≤ w, (i : ℝ) ≤ x ∧ x ≤ i + 1 := by
  rcases le_total x w with h | h
  --> h : x ≤ ↑w
  · exact ⟨⌊x⌋₊, Nat.floor_le_of_le h, Nat.floor_le h0, (Nat.lt_floor_add_one x).le⟩
  --> h : ↑w ≤ x
  · exact ⟨w, le_rfl, h, h1⟩
lemma cell' (n : ℕ) {x : ℝ} (h0 : 0 ≤ x) (h1 : x ≤ n) (hn : 0 < n := by decide) : ∃ i < n, (i : ℝ) ≤ x ∧ x ≤ i + 1 := by
  obtain ⟨i, hi, h⟩ := cell (n - 1) h0 (by simpa [Nat.cast_sub hn] using h1)
  --> i : ℕ;  hi : i ≤ n - 1;  h : ↑i ≤ x ∧ x ≤ ↑i + 1
  exact ⟨i, by omega, h⟩
lemma In.ex (n : ℕ) {x : ℝ} (h0 : 0 ≤ x) (h1 : x ≤ 1) (hn : 0 < n := by decide) : ∃ i < n, In n i x :=
  cell' n (by positivity) (mul_le_of_le_one_left n.cast_nonneg h1) hn
lemma In.rev {n i : ℕ} {x : ℝ} (h : In n i x) (hi : i < n) : In n (n - 1 - i) (1 - x) := by
  unfold In at *; rw [cast_rev hi]; /-> h : ↑i ≤ x * ↑n ∧ x * ↑n ≤ ↑i + 1  ⊢ ↑n - 1 - ↑i ≤ (1 - x) * ↑n ∧ (1 - x) * ↑n ≤ ↑n - 1 - ↑i + 1 -/ constructor <;> linarith
lemma In.coarse {n i : ℕ} {x : ℝ} (h : In n i x) (r m : ℕ) (e : n = r * m := by decide) (hr : 0 < r := by decide) : In m (i / r) x := by
  have h1 : (r : ℝ) * (i / r : ℕ) ≤ i := by exact_mod_cast Nat.mul_div_le i r
  have h2 : (i : ℝ) + 1 ≤ r * ((i / r : ℕ) + 1) := by exact_mod_cast Nat.lt_mul_div_succ i hr
  unfold In at *; rw [e] at h; push_cast at h
  --> h : ↑i ≤ x * (↑r * ↑m) ∧ x * (↑r * ↑m) ≤ ↑i + 1  ⊢ ↑(i / r) ≤ x * ↑m ∧ x * ↑m ≤ ↑(i / r) + 1
  constructor <;> refine le_of_mul_le_mul_left ?_ (rpos r hr) <;> linarith
lemma In.len {n i : ℕ} {x : ℝ} (h : In n i x) (g : ℕ) (e : DD = n * g := by decide) : Len 0 (i * g) g x := by
  unfold Len; rw [e]; push_cast
  --> ⊢ ↑i * ↑g ≤ (-1) ^ 0 * x * (↑n * ↑g) ∧ (-1) ^ 0 * x * (↑n * ↑g) ≤ ↑i * ↑g + ↑g
  constructor <;> nlinarith [h.1, h.2, g.cast_nonneg (α := ℝ)]
lemma len_fold {i h : ℕ} {x : ℝ} (n g : ℕ) (h1 : i ≤ x * n + h) (h2 : x * n + h ≤ i + 1) (e : DD = n * g := by decide) : Len (side i h) (fold i h * g) g x := by
  unfold Len side fold; rw [e]
  --> ⊢ ↑((if i < h then h - 1 - i else i - h) * g) ≤ ((-1) ^ if i < h then 1 else 0) * x * ↑(n * g) ∧ ((-1) ^ if i < h then 1 else 0) * x * ↑(n * g) ≤ ↑((if i < h then h - 1 - i else i - h) * g) + ↑g
  have := g.cast_nonneg (α := ℝ)
  --> this : 0 ≤ ↑g
  split_ifs with c
  --> c : i < h
  --> ⊢ ↑((h - 1 - i) * g) ≤ (-1) ^ 1 * x * ↑(n * g) ∧ (-1) ^ 1 * x * ↑(n * g) ≤ ↑((h - 1 - i) * g) + ↑g
  · push_cast; rw [cast_rev c]; /-> ⊢ (↑h - 1 - ↑i) * ↑g ≤ (-1) ^ 1 * x * (↑n * ↑g) ∧ (-1) ^ 1 * x * (↑n * ↑g) ≤ (↑h - 1 - ↑i) * ↑g + ↑g -/ constructor <;> nlinarith
  --> c : ¬i < h
  --> ⊢ ↑((i - h) * g) ≤ (-1) ^ 0 * x * ↑(n * g) ∧ (-1) ^ 0 * x * ↑(n * g) ≤ ↑((i - h) * g) + ↑g
  · push_cast [not_lt.1 c]; /-> ⊢ (↑i - ↑h) * ↑g ≤ (-1) ^ 0 * x * (↑n * ↑g) ∧ (-1) ^ 0 * x * (↑n * ↑g) ≤ (↑i - ↑h) * ↑g + ↑g -/ constructor <;> nlinarith
lemma Len.neg {s i h : ℕ} {x : ℝ} (l : Len s i h x) (hs : s ≤ 1) : Len (1 - s) i h (-x) := by
  interval_cases s <;> simpa [Len] using l
lemma side_le (i h : ℕ) : side i h ≤ 1 := by unfold side; /-> ⊢ (if i < h then 1 else 0) ≤ 1 -/ split_ifs <;> simp

lemma sin_mod (i : ℕ) (x : ℝ) : sin ((i % (2 * PS) : ℕ) * du + x) = sin (i * du + x) := by
  have : (i : ℝ) = (i % (2 * PS) : ℕ) + 2 * PS * (i / (2 * PS) : ℕ) := by exact_mod_cast (Nat.mod_add_div i (2 * PS)).symm
  rw [← sin_add_nat_mul_two_pi _ (i / (2 * PS)), ← PS_du, this]; congr 1; /-> ⊢ ↑(i % (2 * PS)) * du + x + ↑(i / (2 * PS)) * (2 * (↑PS * du)) = (↑(i % (2 * PS)) + 2 * ↑PS * ↑(i / (2 * PS))) * du + x -/ ring
lemma sn_mod (i : ℕ) : sn (i % (2 * PS)) = sin (i * du) := by
  have := sin_mod i 0; /-> this : sin (↑(i % (2 * PS)) * du + 0) = sin (↑i * du + 0) -/ rwa [add_zero, add_zero] at this

lemma term_le {i h p : ℕ} {x r : ℝ} (h1 : i ≤ x) (h2 : x ≤ i + h) (hp : r + Z ≤ p) : x * r + i * Z ≤ i * p + h * (p - Z : ℕ) := by
  have h3 : (p : ℝ) ≤ (p - Z : ℕ) + Z := by exact_mod_cast le_tsub_add
  have h4 : (x - i) * r ≤ (x - i) * (p - Z : ℕ) := mul_le_mul_of_nonneg_left (by linarith) (by linarith)
  nlinarith [i.cast_nonneg (α := ℝ), (p - Z).cast_nonneg (α := ℝ)]
lemma sub_le (a b : ℕ) : (a : ℝ) - b ≤ (a - b : ℕ) := sub_le_iff_le_add.2 (by exact_mod_cast le_tsub_add)
lemma ceil_spec {x d : ℕ} {r : ℝ} (h0 : 0 < d) (h : r * d ≤ x) (n : ℕ) : r * n ≤ ((x * n + (d - 1)) / d : ℕ) := by
  have h1 : x * n ≤ d * ((x * n + (d - 1)) / d) := by
    have := Nat.lt_mul_div_succ (x * n + (d - 1)) h0
    --> this : x * n + (d - 1) < d * ((x * n + (d - 1)) / d + 1)
    rw [mul_add] at this; /-> this : x * n + (d - 1) < d * ((x * n + (d - 1)) / d) + d * 1 -/ omega
  have h2 : (x : ℝ) * n ≤ d * ((x * n + (d - 1)) / d : ℕ) := by exact_mod_cast h1
  refine le_of_mul_le_mul_left ?_ (rpos d h0)
  --> ⊢ ↑d * (r * ↑n) ≤ ↑d * ↑((x * n + (d - 1)) / d)
  nlinarith [n.cast_nonneg (α := ℝ)]
lemma up_spec {x : ℕ} {r : ℝ} (h : r * (S * DD) ≤ x) (n : ℕ) : r * n ≤ up x n := ceil_spec (by decide) (by rwa [Nat.cast_mul]) n

/-- Where the first and last lines of a path meet, measured along each of them in both directions. -/
def gap (x y z l1 l2 : ℝ) (m : ℕ) : ℝ :=
  (-1) ^ m * (if m < 2 then l1 * sin (y + z) + l2 * sin z else -(l2 * sin (y + x) + l1 * sin x)) / sin (x + y + z)

/-- Bounds on the four gaps say when the first and last wires of a path certainly cross. -/
lemma hit_of {o n1 n2 E0 E1 E2 E3 : ℕ} {x y z l1 l2 v e ω ε : ℝ} {P : ℝ × ℝ} {w u : St} (hε : Sign ε) (hw : At w P ω v)
    (hu : At u (P + l1 • dir (ω + ε * x) + l2 • dir (ω + ε * x + ε * y)) (ω + ε * x + ε * y + ε * z) e)
    (e0 : E0 ≤ v * n1 ∧ v * n1 + E1 ≤ n1) (e2 : E2 ≤ (e + o) * n2 ∧ (e + o) * n2 + E3 ≤ (2 * o + 1) * n2)
    (g : ℕ → ℝ) (hg : g = (fun _ => 2) ∨ sin (x + y + z) ≠ 0 ∧ g = gap x y z l1 l2)
    (b0 : g 0 * n1 ≤ E0) (b1 : g 1 * n1 ≤ E1) (b2 : (g 2 + o) * n2 ≤ E2) (b3 : (g 3 + o) * n2 ≤ E3) (hn1 : 0 < n1) (hn2 : 0 < n2) : u ∈ Nb w := by
  have p1 := rpos n1 hn1
  --> p1 : 0 < ↑n1
  have p2 := rpos n2 hn2
  --> p2 : 0 < ↑n2
  rcases hg with rfl | ⟨h, rfl⟩
  --> b0 : (fun x => 2) 0 * ↑n1 ≤ ↑E0;  b1 : (fun x => 2) 1 * ↑n1 ≤ ↑E1
  --> b2 : ((fun x => 2) 2 + ↑o) * ↑n2 ≤ ↑E2;  b3 : ((fun x => 2) 3 + ↑o) * ↑n2 ≤ ↑E3
  · linarith
  --> h : sin (x + y + z) ≠ 0;  b0 : gap x y z l1 l2 0 * ↑n1 ≤ ↑E0;  b1 : gap x y z l1 l2 1 * ↑n1 ≤ ↑E1
  --> b2 : (gap x y z l1 l2 2 + ↑o) * ↑n2 ≤ ↑E2;  b3 : (gap x y z l1 l2 3 + ↑o) * ↑n2 ≤ ↑E3
  simp only [gap, Nat.reduceLT, if_true, if_false, div_eq_mul_inv] at b0 b1 b2 b3
  --> b0 : (-1) ^ 0 * (l1 * sin (y + z) + l2 * sin z) * (sin (x + y + z))⁻¹ * ↑n1 ≤ ↑E0
  --> b1 : (-1) ^ 1 * (l1 * sin (y + z) + l2 * sin z) * (sin (x + y + z))⁻¹ * ↑n1 ≤ ↑E1
  --> b2 : ((-1) ^ 2 * -(l2 * sin (y + x) + l1 * sin x) * (sin (x + y + z))⁻¹ + ↑o) * ↑n2 ≤ ↑E2
  --> b3 : ((-1) ^ 3 * -(l2 * sin (y + x) + l1 * sin x) * (sin (x + y + z))⁻¹ + ↑o) * ↑n2 ≤ ↑E3
  refine meet hε hw hu h ⟨le_of_mul_le_mul_right ?_ p1, le_of_mul_le_mul_right ?_ p1⟩ ⟨le_of_mul_le_mul_right ?_ p2, le_of_mul_le_mul_right ?_ p2⟩
  --> ⊢ 0 * ↑n1 ≤ (v - (l1 * sin (y + z) + l2 * sin z) / sin (x + y + z)) * ↑n1
  all_goals simp only [div_eq_mul_inv]; linarith

variable (F : Facts)
include F

lemma types {j : ℕ} (h : j < J) : nxt j + T ≤ J ∧ 0 < wt j ∧ 0 < wd j ∧ wd j ≤ WX ∧ lo j + wd j ≤ 4 * PS ∧
    wd (J - 1 - j) = wd j ∧ lo (J - 1 - j) + lo j + wd j = 5 * PS := F.1 j h
lemma nxt_lt {j t : ℕ} (h : j < J) (ht : t < T) : nxt j + t < J := by have := (types F h).1; /-> this : nxt j + T ≤ J -/ omega
def Small (a w : ℕ) : Prop := w ≤ WX ∧ a + w ≤ 4 * PS
lemma small {j : ℕ} (h : j < J) : Small (lo j) (wd j) := ⟨(types F h).2.2.2.1, (types F h).2.2.2.2.1⟩

lemma rat_spec {x y s : ℕ} (hx : x ≤ 8 * PS) (hs : s ≤ 1) (hy : sin (y * du) ≠ 0) :
    S * ((-1) ^ s * sin (x * du) / sin (y * du)) + Z ≤ rat (y * (10 * PS) + (x + s * PS)) := by
  have hP : 0 < PS := by decide
  have h : x + s * PS < 10 * PS := by nlinarith
  rw [rat, dv h, md h]
  --> ⊢ ↑S * ((-1) ^ s * sin (↑x * du) / sin (↑y * du)) + ↑Z ≤ ↑(rat0 (y % (2 * PS)) ((x + s * PS) % (2 * PS)))
  rcases F.2.2.1 (y % (2 * PS)) (Nat.mod_lt _ (by omega)) ((x + s * PS) % (2 * PS)) (Nat.mod_lt _ (by omega)) with h | h
  --> h : y % (2 * PS) % PS = 0
  · obtain ⟨k, rfl⟩ := Nat.dvd_of_mod_eq_zero ((Nat.mod_mul_left_mod _ _ _).symm.trans h)
    --> k : ℕ;  hy : sin (↑(PS * k) * du) ≠ 0;  h : PS * k % (2 * PS) % PS = 0
    --> ⊢ ↑S * ((-1) ^ s * sin (↑x * du) / sin (↑(PS * k) * du)) + ↑Z ≤ ↑(rat0 (PS * k % (2 * PS)) ((x + s * PS) % (2 * PS)))
    exact absurd (by rw [← sin_nat_mul_pi k, ← PS_du]; push_cast; congr 1; ring) hy
  --> h : ↑S * (sn ((x + s * PS) % (2 * PS)) / sn (y % (2 * PS))) + ↑Z ≤ ↑(rat0 (y % (2 * PS)) ((x + s * PS) % (2 * PS)))
  · rwa [sn_mod, sn_mod, Nat.cast_add, Nat.cast_mul, add_mul, mul_assoc, PS_du, sin_add_nat_mul_pi] at h

lemma ext_spec {a wa b wb c wc s i h r k g : ℕ} (o : ℕ) {x y z l1 l2 : ℝ} (sa : Small a wa) (sb : Small b wb) (sc : Small c wc)
    (hx : x ∈ Ang a wa) (hy : y ∈ Ang b wb) (hz : z ∈ Ang c wc) (hs : s ≤ 1) (hr : r ≤ 1) (h1 : Len s i h l1) (h2 : Len r k g l2)
    {mg : ℕ} (hmg : MG ((a + b + c) % (2 * PS)) (wa + wb + wc) = mg) (h0 : mg ≠ 0) :
    sin (x + y + z) ≠ 0 ∧ ((l1 * sin (y + z) + l2 * sin z) / sin (x + y + z) + o) * (S * DD) ≤ ext a wa b wb c wc s i h r k g o mg := by
  have hS := rpos S
  --> hS : 0 < ↑S
  have hd := du_pos
  --> hd : 0 < du
  have w1 : ∀ {a w}, Small a w → w * du ≤ 1 := fun {a w} h => by
    --> sa : Small a✝ wa;  hx : x ∈ Ang a✝ wa;  h1 : Len s i h✝ l1
    --> hmg : MG ((a✝ + b + c) % (2 * PS)) (wa + wb + wc) = mg;  w : ℕ;  h : Small a w  ⊢ ↑w * du ≤ 1
    have : (w : ℝ) * 4 ≤ PS := by exact_mod_cast (Nat.mul_le_mul_right 4 h.1).trans (by decide : WX * 4 ≤ PS)
    nlinarith [PS_du, pi_le_four]
  obtain ⟨σ, hσ, key⟩ : ∃ σ : ℝ, |σ| = 1 ∧ ∀ d ≤ wa + wb + wc, S * du ^ 2 / 7 ≤ mg * (σ * sin ((a + b + c + d : ℕ) * du)) := by
    have := (F.2.2.2.1 _ (Nat.mod_lt (a + b + c) (by decide)) (wa + wb + wc) (by have := sa.1; have := sb.1; have := sc.1; omega)).resolve_left (hmg ▸ h0)
    --> this : ∀ d < wa + wb + wc + 1, ↑S * (π / ↑PS) ^ 2 / 7 ≤ ↑(MG ((a + b + c) % (2 * PS)) (wa + wb + wc)) * ((if (a + b + c) % (2 * PS) < PS then 1 else -1) * sn (((a + b + c) % (2 * PS) + d) % (2 * PS)))
    simp only [Nat.mod_add_mod, sn_mod, hmg] at this
    --> this : ∀ d < wa + wb + wc + 1, ↑S * (π / ↑PS) ^ 2 / 7 ≤ ↑mg * (… * sin (↑(a + b + c + d) * du))
    exact ⟨_, by split_ifs <;> simp, fun d hd => this d (by omega)⟩
  set E := ext a wa b wb c wc s i h r k g o mg with hE
  --> ⊢ sin (x + y + z) ≠ 0 ∧ ((l1 * sin (y + z) + l2 * sin z) / sin (x + y + z) + ↑o) * (↑S * ↑DD) ≤ ↑E
  have cor : ∀ x y z : ℝ, x = a * du ∨ x = a * du + wa * du → y = b * du ∨ y = b * du + wb * du → z = c * du ∨ z = c * du + wc * du →
      (S * (i + h + (k + g) : ℝ)) * ((wa * du) ^ 2 / 7) + (S * (i + h + (k + g) : ℝ)) * ((wb * du) ^ 2 / 7) ≤
        σ * (E - o * (S * DD)) * sin (x + y + z) + -(σ * S * (l1 * DD)) * sin (y + z) + -(σ * S * (l2 * DD)) * sin z := by
    have pick : ∀ {a w : ℕ} {x : ℝ}, x = a * du ∨ x = a * du + w * du → ∃ p : ℕ, (p = 0 ∨ p = w) ∧ x = (a + p) * du := by
      rintro a w x (h | h)
      --> sa : Small a✝ wa;  hx : x✝ ∈ Ang a✝ wa;  h1 : Len s i h✝ l1
      --> hmg : MG ((a✝ + b + c) % (2 * PS)) (wa + wb + wc) = mg
      --> key : ∀ d ≤ wa + wb + wc, ↑S * du ^ 2 / 7 ≤ ↑mg * (σ * sin (↑(a✝ + b + c + d) * du))
      --> hE : E = ext a✝ wa b wb c wc s i h✝ r k g o mg;  w : ℕ;  h : x = ↑a * du
      exacts [⟨0, by simp [h]⟩, ⟨w, by simp [h, add_mul]⟩]
    intro x y z hx hy hz
    --> hx✝ : x✝ ∈ Ang a wa;  hy✝ : y✝ ∈ Ang b wb;  hz✝ : z✝ ∈ Ang c wc
    --> hx : x = ↑a * du ∨ x = ↑a * du + ↑wa * du;  hy : y = ↑b * du ∨ y = ↑b * du + ↑wb * du
    --> hz : z = ↑c * du ∨ z = ↑c * du + ↑wc * du
    obtain ⟨p, hp, ex⟩ := pick hx
    --> p : ℕ;  hp : p = 0 ∨ p = wa;  ex : x = (↑a + ↑p) * du
    obtain ⟨q, hq, ey⟩ := pick hy
    --> q : ℕ;  hq : q = 0 ∨ q = wb;  ey : y = (↑b + ↑q) * du
    obtain ⟨t, ht, ez⟩ := pick hz
    --> t : ℕ;  ht : t = 0 ∨ t = wc;  ez : z = (↑c + ↑t) * du
    have k1 := key (p + q + t) (by omega)
    --> k1 : ↑S * du ^ 2 / 7 ≤ ↑mg * (σ * sin (↑(a + b + c + (p + q + t)) * du))
    have pos : 0 < σ * sin ((a + b + c + (p + q + t) : ℕ) * du) := pos_of_mul_pos_right (lt_of_lt_of_le (by positivity) k1) mg.cast_nonneg
    have ne := right_ne_zero_of_mul pos.ne'
    --> ne : sin (↑(a + b + c + (p + q + t)) * du) ≠ 0
    have t1 := term_le h1.1 h1.2 (rat_spec F (x := b + c + q + t) (by have := sb.2; have := sc.2; omega) hs ne)
    --> t1 : (-1) ^ s * l1 * ↑DD * (↑S * ((-1) ^ s * sin (↑(b + c + q + t) * du) / sin (↑(a + b + c + (p + q + t)) * du))) + ↑i * ↑Z ≤ ↑i * ↑(rat ((a + b + c + (p + q + t)) * (10 * PS) + (b + c + q + t + s * PS))) + ↑h * ↑(rat ((a + b + c + (p + q + t)) * (10 * PS) + (b + c + q + t + s * PS)) - Z)
    have t2 := term_le h2.1 h2.2 (rat_spec F (x := c + t) (by have := sc.2; omega) hr ne)
    --> t2 : (-1) ^ r * l2 * ↑DD * (↑S * ((-1) ^ r * sin (↑(c + t) * du) / sin (↑(a + b + c + (p + q + t)) * du))) + ↑k * ↑Z ≤ ↑k * ↑(rat ((a + b + c + (p + q + t)) * (10 * PS) + (c + t + r * PS))) + ↑g * ↑(rat ((a + b + c + (p + q + t)) * (10 * PS) + (c + t + r * PS)) - Z)
    generalize e1 : rat ((a + b + c + (p + q + t)) * (10 * PS) + (b + c + q + t + s * PS)) = P at t1
    --> P : ℕ;  e1 : rat ((a + b + c + (p + q + t)) * (10 * PS) + (b + c + q + t + s * PS)) = P
    --> t1 : … ≤ ↑i * ↑P + ↑h * ↑(P - Z)
    generalize e2 : rat ((a + b + c + (p + q + t)) * (10 * PS) + (c + t + r * PS)) = Q at t2
    --> Q : ℕ;  e2 : rat ((a + b + c + (p + q + t)) * (10 * PS) + (c + t + r * PS)) = Q
    --> t2 : … ≤ ↑k * ↑Q + ↑g * ↑(Q - Z)
    have t3 : i * P + k * Q + h * (P - Z) + g * (Q - Z) + (wa * wa + wb * wb) * (i + h + (k + g)) * mg + o * (S * DD) - (i + k) * Z ≤ E := by
      rw [hE]; unfold Numerics.ext; extract_lets u v da db dc one four
      --> u v da db dc : ℕ;  one four : ℕ → ℕ → ℕ
      --> ⊢ … ≤ max (four u v) (four (u + db + wb) (v + db)) + (wa * wa + wb * wb) * (i + h + (k + g)) * mg + o * (S * DD) - (i + k) * Z
      refine Nat.sub_le_sub_right (Nat.add_le_add_right (Nat.add_le_add_right ?_ _) _) _
      --> ⊢ i * P + k * Q + h * (P - Z) + g * (Q - Z) ≤ max (four u v) (four (u + db + wb) (v + db))
      have : one P Q ≤ four (u + q * (10 * PS) + q) (v + q * (10 * PS)) := by
        rw [← e1, ← e2]
        --> ⊢ one (rat ((a + b + c + (p + q + t)) * (10 * PS) + (b + c + q + t + s * PS))) (rat ((a + b + c + (p + q + t)) * (10 * PS) + (c + t + r * PS))) ≤ …
        rcases ht with ht | ht
        --> ht : t = 0
        on_goal 1 => refine le_max_of_le_left ?_
        on_goal 2 => refine le_max_of_le_right ?_
        --> ⊢ … ≤ max (one (rat (u + q * (10 * PS) + q)) (rat (v + q * (10 * PS)))) (one (rat (u + q * (10 * PS) + q + da)) (rat (v + q * (10 * PS) + da)))
        all_goals
          rcases hp with hp | hp
          on_goal 1 => refine le_max_of_le_left ?_
          on_goal 2 => refine le_max_of_le_right ?_
          all_goals exact (congrArg₂ one (congrArg rat (by simp only [hp, ht, u, da, dc]; ring)) (congrArg rat (by simp only [hp, ht, v, da, dc]; ring))).le
      rcases hq with hq | hq <;> rw [hq] at this
      --> this : one P Q ≤ four (u + 0 * (10 * PS) + 0) (v + 0 * (10 * PS));  hq : q = 0
      · exact le_max_of_le_left (by simpa only [zero_mul, add_zero] using this)
      --> this : one P Q ≤ four (u + wb * (10 * PS) + wb) (v + wb * (10 * PS));  hq : q = wb
      · exact le_max_of_le_right this
    have t4 := (sub_le _ _).trans (Nat.cast_le.2 t3)
    --> t4 : ↑(i * P + k * Q + h * (P - Z) + g * (Q - Z) + (wa * wa + wb * wb) * (i + h + (k + g)) * mg + o * (S * DD)) - ↑((i + k) * Z) ≤ ↑E
    rw [show ((a + b + c + (p + q + t) : ℕ) : ℝ) * du = x + y + z by rw [ex, ey, ez]; push_cast; ring] at k1 pos ne t1 t2
    --> k1 : ↑S * du ^ 2 / 7 ≤ ↑mg * (σ * sin (x + y + z));  pos : 0 < σ * sin (x + y + z)
    --> ne : sin (x + y + z) ≠ 0
    --> t1 : (-1) ^ s * l1 * ↑DD * (↑S * (… / sin (x + y + z))) + ↑i * ↑Z ≤ ↑i * ↑P + ↑h * ↑(P - Z)
    --> t2 : (-1) ^ r * l2 * ↑DD * (↑S * ((-1) ^ r * sin (↑(c + t) * du) / sin (x + y + z))) + ↑k * ↑Z ≤ ↑k * ↑Q + ↑g * ↑(Q - Z)
    rw [show ((b + c + q + t : ℕ) : ℝ) * du = y + z by rw [ey, ez]; push_cast; ring] at t1
    --> t1 : (-1) ^ s * l1 * ↑DD * (↑S * ((-1) ^ s * sin (y + z) / sin (x + y + z))) + ↑i * ↑Z ≤ ↑i * ↑P + ↑h * ↑(P - Z)
    rw [Nat.cast_add, ← ez] at t2
    --> t2 : (-1) ^ r * l2 * ↑DD * (↑S * ((-1) ^ r * sin z / sin (x + y + z))) + ↑k * ↑Z ≤ ↑k * ↑Q + ↑g * ↑(Q - Z)
    push_cast at t4
    --> t4 : ↑i * ↑P + ↑k * ↑Q + ↑h * ↑(P - Z) + ↑g * ↑(Q - Z) + (↑wa * ↑wa + ↑wb * ↑wb) * (↑i + ↑h + (↑k + ↑g)) * ↑mg + ↑o * (↑S * ↑DD) - (↑i + ↑k) * ↑Z ≤ ↑E
    have sq : ∀ (s : ℕ) (l u v : ℝ), (-1) ^ s * l * DD * (S * ((-1) ^ s * u / v)) = l * DD * S * u / v := fun s l u v => by
      --> hs : s✝ ≤ 1;  h1 : Len s✝ i h l1;  hE : E = ext a wa b wb c wc s✝ i h r k g o mg
      --> e1 : rat ((a + b + c + (p + q + t)) * (10 * PS) + (b + c + q + t + s✝ * PS)) = P
      --> t1 : (-1) ^ s✝ * l1 * ↑DD * (↑S * ((-1) ^ s✝ * sin (y + z) / sin (x + y + z))) + ↑i * ↑Z ≤ ↑i * ↑P + ↑h * ↑(P - Z)
      --> l u v : ℝ  ⊢ (-1) ^ s * l * ↑DD * (↑S * ((-1) ^ s * u / v)) = l * ↑DD * ↑S * u / v
      rcases neg_one_pow_eq_or ℝ s with h | h <;> rw [h] <;> ring
    rw [sq] at t1 t2
    --> t1 : l1 * ↑DD * ↑S * sin (y + z) / sin (x + y + z) + ↑i * ↑Z ≤ ↑i * ↑P + ↑h * ↑(P - Z)
    --> t2 : l2 * ↑DD * ↑S * sin z / sin (x + y + z) + ↑k * ↑Z ≤ ↑k * ↑Q + ↑g * ↑(Q - Z)
    have t5 : (wa * wa + wb * wb : ℝ) * (i + h + (k + g)) * mg ≤ E - o * (S * DD) - l1 * DD * S * sin (y + z) / sin (x + y + z) - l2 * DD * S * sin z / sin (x + y + z) := by linarith
    calc _ = (wa * wa + wb * wb : ℝ) * (i + h + (k + g)) * (S * du ^ 2 / 7) := by ring
      _ ≤ _ := mul_le_mul_of_nonneg_left k1 (by positivity)
      _ = _ := (mul_assoc _ _ _).symm
      _ ≤ _ := mul_le_mul_of_nonneg_right t5 pos.le
      _ = _ := by field_simp; /-> ⊢ ((↑E - ↑o * ↑S * ↑DD) * sin (x + y + z) - ↑S * ↑DD * l1 * sin (y + z) - ↑S * ↑DD * l2 * sin z) * σ = σ * ((↑E - ↑o * ↑S * ↑DD) * sin (x + y + z) + -(↑S * ↑DD * l1 * sin (y + z)) + -(↑S * ↑DD * l2 * sin z)) -/ ring
  have ab : ∀ {s i h l}, Len s i h l → |-(σ * S * (l * DD))| ≤ S * (i + h) := fun {s i h l} hl => by
    --> hs : s✝ ≤ 1;  h1 : Len s✝ i✝ h✝ l1;  hE : E = ext a wa b wb c wc s✝ i✝ h✝ r k g o mg
    --> cor : ∀ (x y z : ℝ), … → … → … → ↑S * (↑i✝ + ↑h✝ + (↑k + ↑g)) * ((↑wa * du) ^ 2 / 7) + ↑S * (↑i✝ + ↑h✝ + (↑k + ↑g)) * ((↑wb * du) ^ 2 / 7) ≤ …
    --> l : ℝ;  hl : Len s i h l  ⊢ |(-(σ * ↑S * (l * ↑DD)))| ≤ ↑S * (↑i + ↑h)
    have := (abs_of_nonneg (i.cast_nonneg.trans hl.1)).trans_le hl.2
    --> this : |(-1) ^ s * l * ↑DD| ≤ ↑i + ↑h
    simpa [hσ, hS] using this
  have main := corners _ _ _ _ (by linarith [ab h1, ab h2]) (w1 sa) (w1 sb) (w1 sc) hx hy hz cor
  --> main : 0 ≤ σ * (↑E - ↑o * (↑S * ↑DD)) * sin (x + y + z) + -(σ * ↑S * (l1 * ↑DD)) * sin (y + z) + -(σ * ↑S * (l2 * ↑DD)) * sin z
  have pos : 0 < σ * sin (x + y + z) := by
    obtain ⟨v, hv⟩ : ∃ v, x + y + z = (a + b + c + v) * du := ⟨(x + y + z) / du - (a + b + c), by field_simp; /-> ⊢ x + y + z = (↑a + ↑b + ↑c) * du + (x + y + z - (↑a + ↑b + ↑c) * du) -/ ring⟩
    have v0 : 0 ≤ v := le_of_mul_le_mul_right (by linarith [hx.1, hy.1, hz.1]) hd
    have v1 : v ≤ (wa + wb + wc : ℕ) := le_of_mul_le_mul_right (by push_cast; linarith [hx.2, hy.2, hz.2]) hd
    refine pos_of_mul_pos_right (lt_of_lt_of_le (by positivity : 0 < S * du ^ 2 / 7) ?_) mg.cast_nonneg
    --> ⊢ ↑S * du ^ 2 / 7 ≤ ↑mg * (σ * sin (x + y + z))
    rcases Nat.eq_zero_or_pos (wa + wb + wc) with e | e
    --> e : wa + wb + wc = 0
    · rw [e, Nat.cast_zero] at v1; rw [hv, le_antisymm v1 v0]; /-> v1 : v ≤ 0  ⊢ ↑S * du ^ 2 / 7 ≤ ↑mg * (σ * sin ((↑a + ↑b + ↑c + 0) * du)) -/ simpa using key 0 (by omega)
    --> e : wa + wb + wc > 0
    obtain ⟨d, d0, d1, d2⟩ := cell' _ v0 v1 e
    --> d : ℕ;  d0 : d < wa + wb + wc;  d1 : ↑d ≤ v;  d2 : v ≤ ↑d + 1
    refine between (fun x => mg * (σ * sin x)) (mg * σ) 0 0 0 _ (a := (a + b + c + d : ℕ) * du) (w := du) (fun x => by ring) (by simp) (by positivity)
      (by simpa using w1 (a := 0) (w := 1) ⟨by decide, by decide⟩) ⟨?_, ?_⟩ (by simpa using key d d0.le) (le_of_eq_of_le (by ring) ((key (d + 1) d0).trans_eq (by congr 3; push_cast; /-> ⊢ (↑a + ↑b + ↑c + (↑d + 1)) * du = (↑a + ↑b + ↑c + ↑d) * du + du -/ ring)))
    --> ⊢ ↑(a + b + c + d) * du ≤ x + y + z
    all_goals rw [hv]; push_cast; nlinarith only [hd, d1, d2]
  have ne := right_ne_zero_of_mul pos.ne'
  --> ne : sin (x + y + z) ≠ 0
  refine ⟨ne, sub_nonneg.1 (nonneg_of_mul_nonneg_right (main.trans_eq ?_) pos)⟩
  --> ⊢ σ * (↑E - ↑o * (↑S * ↑DD)) * sin (x + y + z) + -(σ * ↑S * (l1 * ↑DD)) * sin (y + z) + -(σ * ↑S * (l2 * ↑DD)) * sin z = σ * sin (x + y + z) * (↑E - …)
  field_simp; /-> ⊢ σ * ((↑E - ↑o * ↑S * ↑DD) * sin (x + y + z) + -(↑S * ↑DD * l1 * sin (y + z)) + -(↑S * ↑DD * l2 * sin z)) = σ * (↑E * sin (x + y + z) - ↑S * ↑DD * (l1 * sin (y + z) + l2 * sin z + ↑o * sin (x + y + z))) -/ ring

def gapOr (mg : ℕ) (x y z l1 l2 : ℝ) : ℕ → ℝ := if mg = 0 then fun _ => 2 else gap x y z l1 l2
lemma raw_spec {a wa b wb c wc s i h r k g : ℕ} {x y z l1 l2 : ℝ} (sa : Small a wa) (sb : Small b wb) (sc : Small c wc)
    (hx : x ∈ Ang a wa) (hy : y ∈ Ang b wb) (hz : z ∈ Ang c wc) (h1 : Len s i h l1) (h2 : Len r k g l2)
    {G : ℕ → ℝ} (hG : gapOr (MG ((a + b + c) % (2 * PS)) (wa + wb + wc)) x y z l1 l2 = G) :
    (G = (fun _ => 2) ∨ sin (x + y + z) ≠ 0 ∧ G = gap x y z l1 l2) ∧ ∀ m o : ℕ, (G m + o) * (S * DD) ≤ raw m a wa b wb c wc s i h r k g o := by
  subst hG
  --> ⊢ ((gapOr (MG ((a + b + c) % (2 * PS)) (wa + wb + wc)) x y z l1 l2 = fun x => 2) ∨ sin (x + y + z) ≠ 0 ∧ gapOr (MG ((a + b + c) % (2 * PS)) (wa + wb + wc)) x y z l1 l2 = gap x y z l1 l2) ∧ ∀ (m o : ℕ), (gapOr (MG ((a + b + c) % (2 * PS)) (wa + wb + wc)) x y z l1 l2 m + ↑o) * (↑S * ↑DD) ≤ …
  by_cases h0 : MG ((a + b + c) % (2 * PS)) (wa + wb + wc) = 0
  --> h0 : MG ((a + b + c) % (2 * PS)) (wa + wb + wc) = 0
  · refine ⟨Or.inl (if_pos h0), fun m o => ?_⟩
    --> m o : ℕ
    simp only [gapOr, raw, if_pos h0]; push_cast
    --> ⊢ (2 + ↑o) * (↑S * ↑DD) ≤ (2 * ↑o + 2) * (↑S * ↑DD)
    exact mul_le_mul_of_nonneg_right (by linarith [o.cast_nonneg (α := ℝ)]) (by positivity)
  --> h0 : ¬MG ((a + b + c) % (2 * PS)) (wa + wb + wc) = 0
  have sg : ∀ {s i h l} (m : ℕ), Len s i h l → Len ((s + m) % 2) i h ((-1) ^ m * l) := fun {s i h l} m hl => by
    --> h1 : Len s✝ i✝ h✝ l1;  l : ℝ;  m : ℕ;  hl : Len s i h l  ⊢ Len ((s + m) % 2) i h ((-1) ^ m * l)
    unfold Len at *; rw [← neg_one_pow_eq_pow_mod_two, pow_add]
    --> h1 : ↑i✝ ≤ (-1) ^ s✝ * l1 * ↑DD ∧ (-1) ^ s✝ * l1 * ↑DD ≤ ↑i✝ + ↑h✝
    --> h2 : ↑k ≤ (-1) ^ r * l2 * ↑DD ∧ (-1) ^ r * l2 * ↑DD ≤ ↑k + ↑g
    --> hl : ↑i ≤ (-1) ^ s * l * ↑DD ∧ (-1) ^ s * l * ↑DD ≤ ↑i + ↑h
    --> ⊢ ↑i ≤ (-1) ^ s * (-1) ^ m * ((-1) ^ m * l) * ↑DD ∧ (-1) ^ s * (-1) ^ m * ((-1) ^ m * l) * ↑DD ≤ ↑i + ↑h
    rcases neg_one_pow_eq_or ℝ m with h | h <;> simpa [h] using hl
  have A := fun m o => ext_spec F o sa sb sc hx hy hz (by omega) (by omega) (sg m h1) (sg m h2) rfl h0
  --> A : ∀ (m o : ℕ), sin (x + y + z) ≠ 0 ∧ (((-1) ^ m * l1 * sin (y + z) + (-1) ^ m * l2 * sin z) / sin (x + y + z) + ↑o) * (↑S * ↑DD) ≤ ↑(ext a wa b wb c wc ((s + m) % 2) i h ((r + m) % 2) k g o (MG ((a + b + c) % (2 * PS)) (wa + wb + wc)))
  have B := fun m o => (ext_spec F o sc sb sa hz hy hx (by omega) (by omega) (sg m h2) (sg m h1) (by congr 1 <;> ac_rfl) h0).2
  --> B : ∀ (m o : ℕ), (((-1) ^ m * l2 * sin (y + x) + (-1) ^ m * l1 * sin x) / sin (z + y + x) + ↑o) * (↑S * ↑DD) ≤ ↑(ext c wc b wb a wa ((r + m) % 2) k g ((s + m) % 2) i h o (MG ((a + b + c) % (2 * PS)) (wa + wb + wc)))
  refine ⟨Or.inr ⟨(A 0 0).1, if_neg h0⟩, fun m o => ?_⟩
  --> m o : ℕ
  simp only [gapOr, raw, if_neg h0, gap]
  --> ⊢ (((-1) ^ m * if m < 2 then l1 * sin (y + z) + l2 * sin z else -(l2 * sin (y + x) + l1 * sin x)) / sin (x + y + z) + ↑o) * (↑S * ↑DD) ≤ ↑(if m < 2 then ext a wa b wb c wc ((s + m) % 2) i h ((r + m) % 2) k g o … else ext c wc b wb a wa ((r + (m + 1)) % 2) k g ((s + (m + 1)) % 2) i h o (MG ((a + b + c) % (2 * PS)) (wa + wb + wc)))
  split_ifs
  --> h✝ : m < 2
  --> ⊢ ((-1) ^ m * (l1 * sin (y + z) + l2 * sin z) / sin (x + y + z) + ↑o) * (↑S * ↑DD) ≤ ↑(ext a wa b wb c wc ((s + m) % 2) i h ((r + m) % 2) k g o …)
  · exact le_of_eq_of_le (by ring) (A m o).2
  --> h✝ : ¬m < 2
  --> ⊢ ((-1) ^ m * -(l2 * sin (y + x) + l1 * sin x) / sin (x + y + z) + ↑o) * (↑S * ↑DD) ≤ ↑(ext c wc b wb a wa ((r + (m + 1)) % 2) k g ((s + (m + 1)) % 2) i h o …)
  · exact le_of_eq_of_le (by rw [show z + y + x = x + y + z by ring]; ring) (B (m + 1) o)

lemma hit {a wa b wb c wc s i h r k g o n1 n2 : ℕ} {x y z l1 l2 v e ω ε : ℝ} {P : ℝ × ℝ} {w u : St} (hε : Sign ε) (hw : At w P ω v)
    (hu : At u (P + l1 • dir (ω + ε * x) + l2 • dir (ω + ε * x + ε * y)) (ω + ε * x + ε * y + ε * z) e)
    (sa : Small a wa) (sb : Small b wb) (sc : Small c wc)
    (hx : x ∈ Ang a wa) (hy : y ∈ Ang b wb) (hz : z ∈ Ang c wc) (h1 : Len s i h l1) (h2 : Len r k g l2)
    (e0 : edge 0 a wa b wb c wc s i h r k g 0 n1 ≤ v * n1 ∧ v * n1 + edge 1 a wa b wb c wc s i h r k g 0 n1 ≤ n1)
    (e2 : edge 2 a wa b wb c wc s i h r k g o n2 ≤ (e + o) * n2 ∧ (e + o) * n2 + edge 3 a wa b wb c wc s i h r k g o n2 ≤ (2 * o + 1) * n2)
    (hn1 : 0 < n1 := by decide) (hn2 : 0 < n2 := by decide) : u ∈ Nb w := by
  obtain ⟨hg, B⟩ := raw_spec F sa sb sc hx hy hz h1 h2 rfl
  --> hg : (gapOr (MG ((a + b + c) % (2 * PS)) (wa + wb + wc)) x y z l1 l2 = fun x => 2) ∨ sin (x + y + z) ≠ 0 ∧ gapOr (MG ((a + b + c) % (2 * PS)) (wa + wb + wc)) x y z l1 l2 = gap x y z l1 l2
  --> B : ∀ (m o : ℕ), (gapOr (MG ((a + b + c) % (2 * PS)) (wa + wb + wc)) x y z l1 l2 m + ↑o) * (↑S * ↑DD) ≤ ↑(raw m a wa b wb c wc s i h r k g o)
  exact hit_of hε hw hu e0 e2 _ hg (up_spec (by simpa using B 0 0) _) (up_spec (by simpa using B 1 0) _) (up_spec (B 2 o) _) (up_spec (B 3 o) _) hn1 hn2

lemma hit1 {j l t : ℕ} {y z ℓ v e ω ε : ℝ} {P : ℝ × ℝ} {w u : St} (hε : Sign ε) (hw : At w P ω v) (hu : At u (P + ℓ • dir (ω + ε * y)) (ω + ε * y + ε * z) e)
    (hj : j < J) (ht : t < T) (hy : y ∈ Ang (lo j) (wd j)) (hz : z ∈ Ang (lo (nxt j + t)) (wd (nxt j + t))) (h : In N l ℓ)
    (e0 : E1 j t l 0 ≤ v * NA ∧ v * NA + E1 j t l 1 ≤ NA) (e2 : E1 j t l 2 ≤ e * N ∧ e * N + E1 j t l 3 ≤ N) : u ∈ Nb w := by
  have hN := rpos N
  --> hN : 0 < ↑N
  obtain ⟨L, hL⟩ : ∃ L : ℝ, L * N = l + 1 := ⟨_, div_mul_cancel₀ _ hN.ne'⟩
  have R := fun k g l2 (h2 : Len 0 k g l2) => raw_spec F (a := 0) (wa := 0) (x := 0) (s := 0) (i := 0) (h := 0) (l1 := 0) ⟨by decide, by decide⟩
    (small F hj) (small F (nxt_lt F hj ht)) (by simp [Ang]) hy hz (by simp [Len]) h2 rfl
  generalize MG _ _ = mg at R
  --> mg : ℕ
  --> R : ∀ (k g : ℕ) (l2 : ℝ), Len 0 k g l2 → ((gapOr mg 0 y z 0 l2 = fun x => 2) ∨ sin (0 + y + z) ≠ 0 ∧ gapOr mg 0 y z 0 l2 = gap 0 y z 0 l2) ∧ ∀ (m o : ℕ), (gapOr mg 0 y z 0 l2 m + ↑o) * (↑S * ↑DD) ≤ ↑(raw m 0 0 (lo j) (wd j) (lo (nxt j + t)) (wd (nxt j + t)) 0 0 0 0 k g o)
  have B := (R ((l + 1) * ND) 0 L (by simp [Len, req DD (N * ND), ← mul_assoc, hL])).2
  --> B : ∀ (m o : ℕ), (gapOr mg 0 y z 0 L m + ↑o) * (↑S * ↑DD) ≤ ↑(raw m 0 0 (lo j) (wd j) (lo (nxt j + t)) (wd (nxt j + t)) 0 0 0 0 ((l + 1) * ND) 0 o)
  have l0 : 0 ≤ ℓ := nonneg_of_mul_nonneg_left (l.cast_nonneg.trans h.1) hN
  have l1 : ℓ ≤ L := le_of_mul_le_mul_right (h.2.trans hL.ge) hN
  have C : ∀ m : ℕ, gapOr mg 0 y z 0 ℓ m * (if m < 2 then NA else N : ℕ) ≤ E1 j t l m := by
    intro m
    --> m : ℕ
    have b := B m 0
    --> b : (gapOr mg 0 y z 0 L m + ↑0) * (↑S * ↑DD) ≤ ↑(raw m 0 0 (lo j) (wd j) (lo (nxt j + t)) (wd (nxt j + t)) 0 0 0 0 ((l + 1) * ND) 0 0)
    rw [Nat.cast_zero, add_zero] at b
    --> b : gapOr mg 0 y z 0 L m * (↑S * ↑DD) ≤ …
    refine up_spec ?_ _
    --> ⊢ gapOr mg 0 y z 0 ℓ m * (↑S * ↑DD) ≤ ↑(raw m 0 0 (lo j) (wd j) (lo (nxt j + t)) (wd (nxt j + t)) 0 0 0 0 ((l + 1) * ND) 0 0)
    generalize raw m _ _ _ _ _ _ _ _ _ _ _ _ _ = r at b ⊢
    --> r : ℕ;  b : gapOr mg 0 y z 0 L m * (↑S * ↑DD) ≤ ↑r  ⊢ gapOr mg 0 y z 0 ℓ m * (↑S * ↑DD) ≤ ↑r
    unfold gapOr at b ⊢
    --> b : (if mg = 0 then fun x => 2 else gap 0 y z 0 L) m * (↑S * ↑DD) ≤ ↑r
    --> ⊢ (if mg = 0 then fun x => 2 else gap 0 y z 0 ℓ) m * (↑S * ↑DD) ≤ ↑r
    split_ifs at b ⊢
    --> h✝ : mg = 0;  b : (fun x => 2) m * (↑S * ↑DD) ≤ ↑r  ⊢ (fun x => 2) m * (↑S * ↑DD) ≤ ↑r
    · exact b
    --> h✝ : ¬mg = 0;  b : gap 0 y z 0 L m * (↑S * ↑DD) ≤ ↑r  ⊢ gap 0 y z 0 ℓ m * (↑S * ↑DD) ≤ ↑r
    have : ∀ ℓ, gap 0 y z 0 ℓ m * (S * DD) = ℓ * (gap 0 y z 0 1 m * (S * DD)) := fun ℓ => by unfold gap; /-> hu : At u (P + ℓ✝ • dir (ω + ε * y)) (ω + ε * y + ε * z) e;  h : In N l ℓ✝;  l0 : 0 ≤ ℓ✝;  l1 : ℓ✝ ≤ L  ⊢ ((-1) ^ m * if m < 2 then 0 * sin (y + z) + ℓ * sin z else -(ℓ * sin (y + 0) + 0 * sin 0)) / sin (0 + y + z) * (↑S * ↑DD) = ℓ * (((-1) ^ m * if m < 2 then 0 * sin (y + z) + 1 * sin z else -(1 * sin (y + 0) + 0 * sin 0)) / sin (0 + y + z) * (↑S * ↑DD)) -/ split_ifs <;> ring
    rw [this] at b ⊢
    --> b : L * (gap 0 y z 0 1 m * (↑S * ↑DD)) ≤ ↑r  ⊢ ℓ * (gap 0 y z 0 1 m * (↑S * ↑DD)) ≤ ↑r
    rcases le_total 0 (gap 0 y z 0 1 m * (S * DD)) with c | c
    --> c : 0 ≤ gap 0 y z 0 1 m * (↑S * ↑DD)
    · exact (mul_le_mul_of_nonneg_right l1 c).trans b
    --> c : gap 0 y z 0 1 m * (↑S * ↑DD) ≤ 0
    · exact (mul_nonpos_of_nonneg_of_nonpos l0 c).trans r.cast_nonneg
  exact hit_of (o := 0) (x := 0) (l1 := 0) hε hw (by simpa using hu) e0 (by simpa using e2) _ (R _ _ _ (h.len ND)).1 (C 0) (C 1) (E2 := E1 j t l 2) (E3 := E1 j t l 3)
    (by rw [Nat.cast_zero, add_zero]; exact C 2) (by rw [Nat.cast_zero, add_zero]; exact C 3) (by decide) (by decide : 0 < N)

def E2 (ja jb s x l t m : ℕ) : ℕ := chord l (node2 ja jb s x t m (l / BH)) (node2 ja jb s x t m (l / BH + 1)) (if m < 2 then NC else NE)

lemma hit2 {ja jb s lx l t : ℕ} {x y z l1 l2 v e ω ε : ℝ} {P : ℝ × ℝ} {w u : St} (hε : Sign ε) (hw : At w P ω v)
    (hu : At u (P + l1 • dir (ω + ε * x) + l2 • dir (ω + ε * x + ε * y)) (ω + ε * x + ε * y + ε * z) e) (ha : ja < J) (hb : jb < J) (ht : t < T)
    (hx : x ∈ Ang (lo ja) (wd ja)) (hy : y ∈ Ang (lo jb) (wd jb)) (hz : z ∈ Ang (lo (nxt jb + t)) (wd (nxt jb + t)))
    (h1 : Len s (lx * (RB * ND)) (RB * ND) l1) (h2 : In NB l l2)
    (e0 : E2 ja jb s lx l t 0 ≤ v * NC ∧ v * NC + E2 ja jb s lx l t 1 ≤ NC) (e2 : E2 ja jb s lx l t 2 ≤ e * NE ∧ e * NE + E2 ja jb s lx l t 3 ≤ NE) : u ∈ Nb w := by
  have R := fun l l2 (h2 : In NB l l2) => raw_spec F (small F ha) (small F hb) (small F (nxt_lt F hb ht)) hx hy hz h1 (h2.len (RB * ND)) rfl
  generalize MG _ _ = mg at R
  --> mg : ℕ
  --> R : ∀ (l : ℕ) (l2 : ℝ), In NB l l2 → ((gapOr mg x y z l1 l2 = fun x => 2) ∨ sin (x + y + z) ≠ 0 ∧ gapOr mg x y z l1 l2 = gap x y z l1 l2) ∧ ∀ (m o : ℕ), (gapOr mg x y z l1 l2 m + ↑o) * (↑S * ↑DD) ≤ ↑(raw m (lo ja) (wd ja) (lo jb) (wd jb) (lo (nxt jb + t)) (wd (nxt jb + t)) s (lx * (RB * ND)) (RB * ND) 0 (l * (RB * ND)) (RB * ND) o)
  have hN := rpos NB
  --> hN : 0 < ↑NB
  have B := fun m q : ℕ => (R (q * BH) (l2 + (q * BH - l) / NB) (by unfold In at *; rw [add_mul, div_mul_cancel₀ _ hN.ne']; push_cast; constructor <;> linarith [h2.1, h2.2])).2 m 64
  --> B : ∀ (m q : ℕ), (gapOr mg x y z l1 (l2 + (↑q * ↑BH - ↑l) / ↑NB) m + ↑64) * (↑S * ↑DD) ≤ ↑(raw m (lo ja) (wd ja) (lo jb) (wd jb) (lo (nxt jb + t)) (wd (nxt jb + t)) s (lx * (RB * ND)) (RB * ND) 0 (q * BH * (RB * ND)) (RB * ND) 64)
  have C : ∀ m n : ℕ, gapOr mg x y z l1 l2 m * n ≤ chord l (node2 ja jb s lx t m (l / BH)) (node2 ja jb s lx t m (l / BH + 1)) n := by
    intro m n
    --> m n : ℕ
    refine ceil_spec (by decide) (le_trans ?_ (sub_le _ _)) n
    --> ⊢ gapOr mg x y z l1 l2 m * ↑(BH * (S * DD)) ≤ ↑((BH - l % BH) * node2 ja jb s lx t m (l / BH) + l % BH * node2 ja jb s lx t m (l / BH + 1)) - ↑(64 * (BH * (S * DD)))
    rw [le_sub_iff_add_le, Nat.cast_add, Nat.cast_mul _ (node2 ..), Nat.cast_mul _ (node2 ..)]
    --> ⊢ … + ↑(64 * (BH * (S * DD))) ≤ ↑(BH - l % BH) * ↑(node2 ja jb s lx t m (l / BH)) + ↑(l % BH) * ↑(node2 ja jb s lx t m (l / BH + 1))
    refine le_of_eq_of_le ?_ (add_le_add (mul_le_mul_of_nonneg_left (B m _) (Nat.cast_nonneg _)) (mul_le_mul_of_nonneg_left (B m _) (Nat.cast_nonneg _)))
    --> ⊢ … = ↑(BH - l % BH) * ((gapOr mg x y z l1 (l2 + (↑(l / BH) * ↑BH - ↑l) / ↑NB) m + ↑64) * (↑S * ↑DD)) + ↑(l % BH) * ((gapOr mg x y z l1 (l2 + (↑(l / BH + 1) * ↑BH - ↑l) / ↑NB) m + ↑64) * (↑S * ↑DD))
    rw [Nat.cast_sub (Nat.mod_lt _ (by decide)).le, show (l : ℝ) = (l % BH : ℕ) + BH * (l / BH : ℕ) by exact_mod_cast (Nat.mod_add_div _ _).symm]
    --> ⊢ … = (↑BH - ↑(l % BH)) * ((gapOr mg x y z l1 (l2 + (↑(l / BH) * ↑BH - (↑(l % BH) + ↑BH * ↑(l / BH))) / ↑NB) m + ↑64) * (↑S * ↑DD)) + ↑(l % BH) * ((gapOr mg x y z l1 (l2 + (↑(l / BH + 1) * ↑BH - (↑(l % BH) + ↑BH * ↑(l / BH))) / ↑NB) m + ↑64) * (↑S * ↑DD))
    unfold gapOr gap; push_cast
    by_cases c : m < 2 <;> split_ifs <;> simp only [c, if_true, if_false] <;> ring
  exact hit_of (o := 0) hε hw hu e0 (by simpa using e2) _ (R l l2 h2).1 (C 0 NC) (C 1 NC) (E2 := E2 ja jb s lx l t 2) (E3 := E2 ja jb s lx l t 3)
    (by rw [Nat.cast_zero, add_zero]; exact C 2 NE) (by rw [Nat.cast_zero, add_zero]; exact C 3 NE) (by decide) (by decide : 0 < NE)

omit F in
lemma In.within {n i a b m : ℕ} {x : ℝ} (h : In n i x) (h1 : a ≤ i) (h2 : i + b < m) : a ≤ x * n ∧ x * n + b ≤ m := by
  have : (i : ℝ) + b + 1 ≤ m := by exact_mod_cast h2
  exact ⟨(Nat.cast_le.2 h1).trans h.1, by linarith [h.2]⟩

/-! ## The prepayment -/

def Cell (y : St) (ω ε : ℝ) (i p q : ℕ) : Set St :=
  {u | ∃ ψ ∈ Ang i 1, ∃ d e : ℝ, (p ≤ d * ND + PD ∧ d * ND + PD ≤ p + 1) ∧ In N q (e + 2) ∧ At u (y.2 + d • dir (ω + ε * (ψ + π / 2))) (ω + ε * ψ) e}
def Low (L : ℕ) (y : St) (ω ε : ℝ) (u : St) : Prop := ∃ i < PS, ∃ p < 2 * PD, ∃ q < NQ, LV i p q = L ∧ u ∈ Cell y ω ε i p q
def prepay (y u : St) : ℝ≥0∞ := ⨆ L, {u | Low L y y.1 1 u}.indicator (fun _ => (beta L : ℝ≥0∞)) u

omit F in
lemma cell_eq (y : St) (ω ε : ℝ) (i p q : ℕ) : Cell y ω ε i p q =
    Box y.2 ω ε (fun ψ => ω + ε * (ψ + π / 2)) (Ang i 1) ((p - PD) / ND) ((p + 1 - PD) / ND) (q / N - 2) ((q + 1) / N - 2) := by
  ext u
  --> u : St  ⊢ u ∈ Cell y ω ε i p q ↔ u ∈ …
  simp only [Cell, Box, In, mem_ofPred_eq, Prod.exists, mem_prod, mem_Icc, div_le_iff₀ (rpos ND), le_div_iff₀ (rpos ND), sub_le_iff_le_add, le_sub_iff_add_le,
    div_le_iff₀ (rpos N), le_div_iff₀ (rpos N), and_assoc, exists_and_left]
omit F in
lemma cell_meas (y : St) (ω ε : ℝ) (i p q : ℕ) : MeasurableSet (Cell y ω ε i p q) := by
  rw [cell_eq]; /-> ⊢ MeasurableSet (Box y.2 ω ε (fun ψ => ω + ε * (ψ + π / 2)) (Ang i 1) ((↑p - ↑PD) / ↑ND) ((↑p + 1 - ↑PD) / ↑ND) (↑q / ↑N - 2) ((↑q + 1) / ↑N - 2)) -/ exact box_meas (by fun_prop) isCompact_Icc
omit F in
lemma cell_vol (y : St) (ω : ℝ) {ε : ℝ} (hε : Sign ε) (i p q : ℕ) : volume (Cell y ω ε i p q) ≤ ENNReal.ofReal (du / ND / N) := by
  rw [cell_eq]
  --> ⊢ volume (Box y.2 ω ε (fun ψ => ω + ε * (ψ + π / 2)) (Ang i 1) ((↑p - ↑PD) / ↑ND) ((↑p + 1 - ↑PD) / ↑ND) (↑q / ↑N - 2) ((↑q + 1) / ↑N - 2)) ≤ ENNReal.ofReal (du / ↑ND / ↑N)
  refine (box_vol hε (by fun_prop) isCompact_Icc _ _ _ _).trans_eq ?_
  --> ⊢ (∫⁻ (θ : ℝ) in Icc (↑i * du) (↑i * du + ↑1 * du), ENNReal.ofReal |sin (ω + ε * θ - (ω + ε * (θ + π / 2)))|) * (ENNReal.ofReal ((↑p + 1 - ↑PD) / ↑ND - (↑p - ↑PD) / ↑ND) * ENNReal.ofReal ((↑q + 1) / ↑N - 2 - (↑q / ↑N - 2))) = ENNReal.ofReal (du / ↑ND / ↑N)
  have : ∀ θ, |sin (ω + ε * θ - (ω + ε * (θ + π / 2)))| = 1 := fun θ => by
    --> θ : ℝ  ⊢ |sin (ω + ε * θ - (ω + ε * (θ + π / 2)))| = 1
    rw [show ω + ε * θ - (ω + ε * (θ + π / 2)) = -(ε * (π / 2)) by ring]; /-> ⊢ |sin (-(ε * (π / 2)))| = 1 -/ rcases hε with h | h <;> simp [h]
  simp only [this, ENNReal.ofReal_one, setLIntegral_one, volume_Icc]
  --> ⊢ ENNReal.ofReal (↑i * du + ↑1 * du - ↑i * du) * … = ENNReal.ofReal (du / ↑ND / ↑N)
  rw [← ENNReal.ofReal_mul (by rw [sub_nonneg]; gcongr; simp), ← ENNReal.ofReal_mul (by simpa using du_pos.le)]
  --> ⊢ ENNReal.ofReal ((↑i * du + ↑1 * du - ↑i * du) * (… * ((↑q + 1) / ↑N - 2 - (↑q / ↑N - 2)))) = ENNReal.ofReal (du / ↑ND / ↑N)
  congr 1; push_cast; /-> ⊢ (↑i * du + 1 * du - ↑i * du) * … = du / ↑ND / ↑N -/ ring
omit F in
lemma le_prepay {L : ℕ} {y u : St} (h : Low L y y.1 1 u) : beta L ≤ prepay y u := le_iSup_of_le L (by simp [h])
omit F in
lemma prepay_meas (y : St) : Measurable (prepay y) :=
  Measurable.iSup fun L => measurable_const.indicator <| Measurable.setOf <| Measurable.exists fun i => measurable_const.and <|
    Measurable.exists fun p => measurable_const.and <| Measurable.exists fun q => measurable_const.and <| measurable_const.and (cell_meas ..).mem

lemma Low.turn {L : ℕ} {y u : St} {ω ω' ε : ℝ} (h : Low L y ω ε u) (hω : sin (ω' - ω) = 0) : Low L y ω' ε u := by
  obtain ⟨i, hi, p, hp, q, hq, hL, ψ, hψ, d, e, hd, he, h⟩ := h
  --> i : ℕ;  hi : i < PS;  p : ℕ;  hp : p < 2 * PD;  q : ℕ;  hq : q < NQ;  hL : LV i p q = L;  ψ : ℝ
  --> hψ : ψ ∈ Ang i 1;  d e : ℝ;  hd : ↑p ≤ d * ↑ND + ↑PD ∧ d * ↑ND + ↑PD ≤ ↑p + 1;  he : In N q (e + 2)
  --> h : At u (y.2 + d • dir (ω + ε * (ψ + π / 2))) (ω + ε * ψ) e
  obtain ⟨n, hn⟩ := sin_eq_zero_iff.1 hω
  --> n : ℤ;  hn : ↑n * π = ω' - ω
  obtain ⟨k, rfl | rfl⟩ := n.even_or_odd' <;> push_cast at hn
  --> k : ℤ;  hn : 2 * ↑k * π = ω' - ω
  · have : ∀ x, dir (ω' + x) = dir (ω + x) := fun x => dir_even (Or.inl rfl) k (by linarith)
    exact ⟨i, hi, p, hp, q, hq, hL, ψ, hψ, d, e, hd, he, by rw [this]; /-> ⊢ At u (y.2 + d • dir (ω + ε * (ψ + π / 2))) (ω' + ε * ψ) e -/ exact h.turn (this _)⟩
  --> k : ℤ;  hn : (2 * ↑k + 1) * π = ω' - ω
  · have : ∀ x, dir (ω' + x) = -dir (ω + x) := fun x => dir_odd (Or.inl rfl) k (by linarith)
    refine ⟨i, hi, _, by omega, _, by omega, (F.2.2.2.2.2.2.1 i hi p hp q hq).2.1.trans hL, ψ, hψ, -d, 1 - e, ?_, ?_, by rw [this, neg_smul_neg]; /-> ⊢ At u (y.2 + d • dir (ω + ε * (ψ + π / 2))) (ω' + ε * ψ) (1 - e) -/ exact h.flip (this _)⟩
    --> ⊢ ↑(2 * PD - 1 - p) ≤ -d * ↑ND + ↑PD ∧ -d * ↑ND + ↑PD ≤ ↑(2 * PD - 1 - p) + 1
    · rw [cast_rev hp]; push_cast; /-> ⊢ 2 * ↑PD - 1 - ↑p ≤ -d * ↑ND + ↑PD ∧ -d * ↑ND + ↑PD ≤ 2 * ↑PD - 1 - ↑p + 1 -/ constructor <;> linarith
    --> ⊢ In N (NQ - 1 - q) (1 - e + 2)
    · unfold In at *; rw [cast_rev hq, req NQ (5 * N)]; push_cast; /-> he : ↑q ≤ (e + 2) * ↑N ∧ (e + 2) * ↑N ≤ ↑q + 1  ⊢ 5 * ↑N - 1 - ↑q ≤ (1 - e + 2) * ↑N ∧ (1 - e + 2) * ↑N ≤ 5 * ↑N - 1 - ↑q + 1 -/ constructor <;> linarith

lemma Low.frame {L : ℕ} {y u : St} {ω ω' ε ε' : ℝ} (h : Low L y ω ε u) (hω : sin (ω' - ω) = 0) (hε : Sign ε) (hε' : Sign ε') : Low L y ω' ε' u := by
  obtain rfl | rfl : ε' = ε ∨ ε' = -ε := by rcases hε with rfl | rfl <;> rcases hε' with rfl | rfl <;> simp
  · exact h.turn F hω
  --> ⊢ Low L y ω' (-ε) u
  obtain ⟨i, hi, p, hp, q, hq, hL, ψ, hψ, d, e, hd, he, h⟩ := h.turn F hω
  --> i : ℕ;  hi : i < PS;  p : ℕ;  hp : p < 2 * PD;  q : ℕ;  hq : q < NQ;  hL : LV i p q = L;  ψ : ℝ
  --> hψ : ψ ∈ Ang i 1;  d e : ℝ;  hd : ↑p ≤ d * ↑ND + ↑PD ∧ d * ↑ND + ↑PD ≤ ↑p + 1;  he : In N q (e + 2)
  --> h : At u (y.2 + d • dir (ω' + ε * (ψ + π / 2))) (ω' + ε * ψ) e
  refine Low.turn F (ω := ω' + ε * π) ⟨_, by omega, _, by omega, q, hq, (F.2.2.2.2.2.2.1 i hi p hp q hq).2.2.trans hL, π - ψ, ?_, -d, e, ?_, he, ?_⟩ (by simp [hε.sin])
  --> ⊢ π - ψ ∈ Ang (PS - 1 - i) 1
  · simp only [Ang, mem_Icc, cast_rev hi, Nat.cast_one] at hψ ⊢; /-> hψ : ↑i * du ≤ ψ ∧ ψ ≤ ↑i * du + 1 * du  ⊢ (↑PS - 1 - ↑i) * du ≤ π - ψ ∧ π - ψ ≤ (↑PS - 1 - ↑i) * du + 1 * du -/ constructor <;> linarith [PS_du]
  --> ⊢ ↑(2 * PD - 1 - p) ≤ -d * ↑ND + ↑PD ∧ -d * ↑ND + ↑PD ≤ ↑(2 * PD - 1 - p) + 1
  · rw [cast_rev hp]; push_cast; constructor <;> linarith
  --> ⊢ At u (y.2 + -d • dir (ω' + ε * π + -ε * (π - ψ + π / 2))) (ω' + ε * π + -ε * (π - ψ)) e
  · rw [dir_odd (ω := ω' + ε * (ψ + π / 2)) hε (-1) (by push_cast; ring), neg_smul_neg]; convert h using 1; /-> ⊢ ω' + ε * π + -ε * (π - ψ) = ω' + ε * ψ -/ ring

lemma LV_lt (i p q : ℕ) (hi : i < PS) : LV i p q < NL := by
  by_cases h : p < 2 * PD ∧ q < NQ
  --> h : p < 2 * PD ∧ q < NQ
  · exact (F.2.2.2.2.2.2.1 i hi p h.1 q h.2).1
  --> h : ¬(p < 2 * PD ∧ q < NQ)
  · rw [LV, if_neg h]; /-> ⊢ 0 < NL -/ decide

omit F in
lemma least_le (w : ℕ) : ∀ i < PS, ∀ p q, ∀ x ≤ w, ∀ y ≤ w, ∀ z ≤ 2 * w + 2, least w i p q ≤ LV ((i + x) % PS) (p + y) (q + z) := by
  induction w with
  | zero =>
    --> ⊢ ∀ i < PS, ∀ (p q x : ℕ), x ≤ 0 → ∀ y ≤ 0, ∀ z ≤ 2 * 0 + 2, least 0 i p q ≤ LV ((i + x) % PS) (p + y) (q + z)
    intro i hi p q x hx y hy z hz
    --> i : ℕ;  hi : i < PS;  p q x : ℕ;  hx : x ≤ 0;  y : ℕ;  hy : y ≤ 0;  z : ℕ;  hz : z ≤ 2 * 0 + 2
    rw [least, Nat.le_zero.1 hx, Nat.le_zero.1 hy, add_zero, add_zero, Nat.mod_eq_of_lt hi, if_pos rfl]
    --> ⊢ (if LV i p q = 0 ∨ 2 * PD ≤ p ∨ NQ ≤ q + 2 then 0 else min (LV i p q) (min (LV i p (q + 1)) (LV i p (q + 2)))) ≤ LV i p (q + z)
    split_ifs
    --> h✝ : LV i p q = 0 ∨ 2 * PD ≤ p ∨ NQ ≤ q + 2  ⊢ 0 ≤ LV i p (q + z)
    · simp
    --> h✝ : ¬(LV i p q = 0 ∨ 2 * PD ≤ p ∨ NQ ≤ q + 2)
    --> ⊢ min (LV i p q) (min (LV i p (q + 1)) (LV i p (q + 2))) ≤ LV i p (q + z)
    · interval_cases z <;> simp
  | succ w ih =>
    --> ih : ∀ i < PS, ∀ (p q x : ℕ), x ≤ w → ∀ y ≤ w, ∀ z ≤ 2 * w + 2, least w i p q ≤ LV ((i + x) % PS) (p + y) (q + z)
    --> ⊢ ∀ i < PS, ∀ (p q x : ℕ), x ≤ w + 1 → ∀ y ≤ w + 1, ∀ z ≤ 2 * (w + 1) + 2, least (w + 1) i p q ≤ LV ((i + x) % PS) (p + y) (q + z)
    intro i hi p q x _ y _ z _
    --> i : ℕ;  hi : i < PS;  p q x : ℕ;  a✝² : x ≤ w + 1;  y : ℕ;  a✝¹ : y ≤ w + 1;  z : ℕ
    --> a✝ : z ≤ 2 * (w + 1) + 2
    obtain ⟨a, ha, x, hx, rfl⟩ : ∃ a ≤ 1, ∃ x' ≤ w, x = a + x' := ⟨min x 1, by omega, x - 1, by omega, by omega⟩
    --> ⊢ least (w + 1) i p q ≤ LV ((i + (a + x)) % PS) (p + y) (q + z)
    obtain ⟨b, hb, y, hy, rfl⟩ : ∃ a ≤ 1, ∃ x' ≤ w, y = a + x' := ⟨min y 1, by omega, y - 1, by omega, by omega⟩
    --> ⊢ least (w + 1) i p q ≤ LV ((i + (a + x)) % PS) (p + (b + y)) (q + z)
    obtain ⟨c, hc, z, hz, rfl⟩ : ∃ a ≤ 1, ∃ x' ≤ 2 * w + 2, z = 2 * a + x' := ⟨min (z / 2) 1, by omega, z - 2 * min (z / 2) 1, by omega, by omega⟩
    --> ⊢ least (w + 1) i p q ≤ LV ((i + (a + x)) % PS) (p + (b + y)) (q + (2 * c + z))
    have := ih ((i + a) % PS) (Nat.mod_lt _ (by decide)) (p + b) (q + 2 * c) x hx y hy z hz
    --> this : least w ((i + a) % PS) (p + b) (q + 2 * c) ≤ LV (((i + a) % PS + x) % PS) (p + b + y) (q + 2 * c + z)
    simp only [Nat.mod_add_mod, add_assoc] at this
    --> this : least w ((i + a) % PS) (p + b) (q + 2 * c) ≤ LV ((i + (a + x)) % PS) (p + (b + y)) (q + (2 * c + z))
    refine le_trans ?_ this
    --> ⊢ least (w + 1) i p q ≤ least w ((i + a) % PS) (p + b) (q + 2 * c)
    conv_lhs => rw [least]
    rw [if_neg w.succ_ne_zero]
    --> ⊢ (if LV i p q = 0 ∨ 2 * PD ≤ p + (w + 1) ∨ NQ ≤ q + 2 then 0 else min (min (min (least (w + 1 - 1) i p q) (least (w + 1 - 1) i p (q + 2))) (min (least (w + 1 - 1) i (p + 1) q) (least (w + 1 - 1) i (p + 1) (q + 2)))) (min (min (least (w + 1 - 1) ((i + 1) % PS) p q) (least (w + 1 - 1) ((i + 1) % PS) p (q + 2))) (min (least (w + 1 - 1) ((i + 1) % PS) (p + 1) q) (least (w + 1 - 1) ((i + 1) % PS) (p + 1) (q + 2))))) ≤ …
    split_ifs
    --> h✝ : LV i p q = 0 ∨ 2 * PD ≤ p + (w + 1) ∨ NQ ≤ q + 2
    --> ⊢ 0 ≤ least w ((i + a) % PS) (p + b) (q + 2 * c)
    · simp
    --> h✝ : ¬(LV i p q = 0 ∨ 2 * PD ≤ p + (w + 1) ∨ NQ ≤ q + 2)
    --> ⊢ min (min (min (least (w + 1 - 1) i p q) (least (w + 1 - 1) i p (q + 2))) (min (least (w + 1 - 1) i (p + 1) q) (least (w + 1 - 1) i (p + 1) (q + 2)))) (min (min (least (w + 1 - 1) ((i + 1) % PS) p q) (least (w + 1 - 1) ((i + 1) % PS) p (q + 2))) (min (least (w + 1 - 1) ((i + 1) % PS) (p + 1) q) (least (w + 1 - 1) ((i + 1) % PS) (p + 1) (q + 2)))) ≤ least w ((i + a) % PS) (p + b) (q + 2 * c)
    · interval_cases a <;> interval_cases b <;> interval_cases c <;> simp [Nat.mod_eq_of_lt hi]

lemma SB_spec {i w : ℕ} {x : ℝ} (hw : w ≤ 2 * WX) (hx : x ∈ Ang i w) : S * sin x + Z ≤ SB (i % (2 * PS)) w := by
  refine le_trans (add_le_add (mul_le_mul_of_nonneg_left ?_ (rpos S).le) le_rfl) (F.2.2.2.2.2.2.2.2.1 _ (Nat.mod_lt i (by decide)) w (by omega))
  --> ⊢ sin x ≤ taylor (↑(i % (2 * PS)) * (π / ↑PS)) (↑w * (π / ↑PS) / 2)
  have h1 := sin_mod i (x - i * du)
  --> h1 : sin (↑(i % (2 * PS)) * du + (x - ↑i * du)) = sin (↑i * du + (x - ↑i * du))
  have h2 := sin_near ((i % (2 * PS) : ℕ) * du + w * du / 2) (x - i * du - w * du / 2)
  --> h2 : sin (↑(i % (2 * PS)) * du + ↑w * du / 2 + (x - ↑i * du - ↑w * du / 2)) ≤ sin (↑(i % (2 * PS)) * du + ↑w * du / 2) + |cos (↑(i % (2 * PS)) * du + ↑w * du / 2)| * |x - ↑i * du - ↑w * du / 2| + (x - ↑i * du - ↑w * du / 2) * (x - ↑i * du - ↑w * du / 2) / 2
  have h3 : |x - i * du - w * du / 2| ≤ w * du / 2 := abs_le.2 ⟨by linarith [hx.1], by linarith [hx.2]⟩
  rw [add_add_sub_cancel, h1, add_sub_cancel, ← abs_mul_abs_self] at h2
  --> h2 : sin x ≤ … + |x - ↑i * du - ↑w * du / 2| * |x - ↑i * du - ↑w * du / 2| / 2
  refine h2.trans ?_
  --> ⊢ sin (↑(i % (2 * PS)) * du + ↑w * du / 2) + |cos (↑(i % (2 * PS)) * du + ↑w * du / 2)| * |x - ↑i * du - ↑w * du / 2| + |x - ↑i * du - ↑w * du / 2| * |x - ↑i * du - ↑w * du / 2| / 2 ≤ …
  unfold taylor; rw [← du]
  --> ⊢ … ≤ sin (↑(i % (2 * PS)) * du + ↑w * du / 2) + |cos (↑(i % (2 * PS)) * du + ↑w * du / 2)| * (↑w * du / 2) + ↑w * du / 2 * (↑w * du / 2) / 2
  exact add_le_add (add_le_add le_rfl (mul_le_mul_of_nonneg_left h3 (abs_nonneg _))) (by linarith [mul_self_le_mul_self (abs_nonneg _) h3])

lemma proj_spec {j j2 a l : ℕ} {x y c ℓ : ℝ} (hj : j < J) (hj2 : j2 < J) (hx : x ∈ Ang (lo j) (wd j)) (hy : y ∈ Ang (lo j2) (wd j2))
    (hc : In NA a c) (hl : In N l ℓ) (s n : ℕ) :
    ((1 / 2 - c) * sin (x + y + s * (π / 2)) + ℓ * sin (y + s * (π / 2)) + 2) * n ≤ proj j j2 a l s n := by
  have w1 := (small F hj).1
  --> w1 : wd j ≤ WX
  have w2 := (small F hj2).1
  --> w2 : wd j2 ≤ WX
  have e := req NA (2 * AH)
  --> e : ↑NA = ↑(2 * AH)
  push_cast at e
  --> e : ↑NA = 2 * ↑AH
  have l1 := (len_fold (x := c - 1 / 2) (i := a) (h := AH) NA (QA * ND) (by linarith [hc.1]) (by linarith [hc.2])).neg (side_le _ _)
  --> l1 : Len (1 - side a AH) (fold a AH * (QA * ND)) (QA * ND) (-(c - 1 / 2))
  have l2 := hl.len ND
  --> l2 : Len 0 (l * ND) ND ℓ
  refine up_spec (le_trans ?_ (sub_le _ _)) n
  --> ⊢ … * (↑S * ↑DD) ≤ ↑(fold a AH * (QA * ND) * SB ((lo j + lo j2 + s * PH + (1 - side a AH) * PS) % (2 * PS)) (wd j + wd j2) + l * ND * SB ((lo j2 + s * PH) % (2 * PS)) (wd j2) + QA * ND * (SB ((lo j + lo j2 + s * PH + (1 - side a AH) * PS) % (2 * PS)) (wd j + wd j2) - Z) + ND * (SB ((lo j2 + s * PH) % (2 * PS)) (wd j2) - Z) + 2 * (S * DD)) - ↑((fold a AH * (QA * ND) + l * ND) * Z)
  generalize 1 - side a AH = σ at *
  --> σ : ℕ;  l1 : Len σ (fold a AH * (QA * ND)) (QA * ND) (-(c - 1 / 2))
  --> ⊢ … ≤ ↑(fold a AH * (QA * ND) * SB ((lo j + lo j2 + s * PH + σ * PS) % (2 * PS)) (wd j + wd j2) + … + QA * ND * (SB ((lo j + lo j2 + s * PH + σ * PS) % (2 * PS)) (wd j + wd j2) - Z) + … + 2 * (S * DD)) - …
  have t1 := term_le l1.1 l1.2 (SB_spec F (i := lo j + lo j2 + s * PH + σ * PS) (w := wd j + wd j2) (x := x + y + s * (π / 2) + σ * π) (by omega)
    (by rw [← PH_du, ← PS_du]; /-> ⊢ x + y + ↑s * (↑PH * du) + ↑σ * (↑PS * du) ∈ Ang (lo j + lo j2 + s * PH + σ * PS) (wd j + wd j2) -/ constructor <;> push_cast <;> linarith [hx.1, hx.2, hy.1, hy.2]))
  --> t1 : (-1) ^ σ * -(c - 1 / 2) * ↑DD * (↑S * sin (x + y + ↑s * (π / 2) + ↑σ * π)) + ↑(fold a AH * (QA * ND)) * ↑Z ≤ ↑(fold a AH * (QA * ND)) * ↑(SB ((lo j + lo j2 + s * PH + σ * PS) % (2 * PS)) (wd j + wd j2)) + ↑(QA * ND) * ↑(SB ((lo j + lo j2 + s * PH + σ * PS) % (2 * PS)) (wd j + wd j2) - Z)
  have t2 := term_le l2.1 l2.2 (SB_spec F (i := lo j2 + s * PH) (w := wd j2) (x := y + s * (π / 2)) (by omega)
    (by rw [← PH_du]; /-> ⊢ y + ↑s * (↑PH * du) ∈ Ang (lo j2 + s * PH) (wd j2) -/ constructor <;> push_cast <;> linarith [hy.1, hy.2]))
  --> t2 : (-1) ^ 0 * ℓ * ↑DD * (↑S * sin (y + ↑s * (π / 2))) + ↑(l * ND) * ↑Z ≤ ↑(l * ND) * ↑(SB ((lo j2 + s * PH) % (2 * PS)) (wd j2)) + ↑ND * ↑(SB ((lo j2 + s * PH) % (2 * PS)) (wd j2) - Z)
  rw [sin_add_nat_mul_pi] at t1
  --> t1 : (-1) ^ σ * -(c - 1 / 2) * ↑DD * (↑S * ((-1) ^ σ * sin (x + y + ↑s * (π / 2)))) + ↑(fold a AH * (QA * ND)) * ↑Z ≤ …
  push_cast at t1 t2 ⊢
  --> t1 : … + ↑(fold a AH) * (↑QA * ↑ND) * ↑Z ≤ ↑(fold a AH) * (↑QA * ↑ND) * … + ↑QA * ↑ND * …
  --> t2 : … + ↑l * ↑ND * ↑Z ≤ ↑l * ↑ND * … + …
  --> ⊢ … ≤ ↑(fold a AH) * (↑QA * ↑ND) * ↑(SB … (wd j + wd j2)) + ↑l * ↑ND * ↑(SB ((lo j2 + s * PH) % (2 * PS)) (wd j2)) + ↑QA * ↑ND * ↑… + ↑ND * ↑… + 2 * (↑S * ↑DD) - (↑(fold a AH) * (↑QA * ↑ND) + ↑l * ↑ND) * ↑Z
  rcases neg_one_pow_eq_or ℝ σ with h | h <;> rw [h] at t1 <;> linarith only [t1, t2]

/-- The levels that the main check looks up along a line have all been paid for. -/
lemma sbase_spec (j j2 a l : ℕ) : ∃ L : ℕ → ℕ, (∀ e, L e < NL) ∧
    (∀ e < NE, Sm (sbase j j2 a l + 4 * e) = pack (L (4 * e) * WM) (L (4 * e + 1) * WM) (L (4 * e + 2) * WM) (L (4 * e + 3) * WM)) ∧
    ∀ {e : ℕ} {x y c ℓ v ω ε : ℝ} {P : ℝ × ℝ} {w u : St}, j < J → j2 < J → Sign ε → At w P ω c → At u (P + ℓ • dir (ω + ε * x)) (ω + ε * x + ε * y) v →
      x ∈ Ang (lo j) (wd j) → y ∈ Ang (lo j2) (wd j2) → In NA a c → In N l ℓ → In N e v → beta (L e) ≤ prepay w u := by
  have hN : N = 4 * NE := by decide
  have hQ : NQ = 5 * N := by decide
  have hP : 0 < PS := by decide
  simp only [sbase, pick, show RT = 2 by decide]
  have ps := fun x y c ℓ => proj_spec F (j := j) (j2 := j2) (a := a) (l := l) (x := x) (y := y) (c := c) (ℓ := ℓ)
  --> ps : ∀ (x y c ℓ : ℝ), j < J → j2 < J → x ∈ Ang (lo j) (wd j) → y ∈ Ang (lo j2) (wd j2) → In NA a c → In N l ℓ → ∀ (s n : ℕ), ((1 / 2 - c) * sin (x + y + ↑s * (π / 2)) + ℓ * sin (y + ↑s * (π / 2)) + 2) * ↑n ≤ ↑(proj j j2 a l s n)
  --> ⊢ (long)
  revert ps
  generalize proj j j2 a l = pr
  --> pr : ℕ → ℕ → ℕ  ⊢ (long)
  revert pr
  refine id fun pr ps => ?_
  --> ps : ∀ (x y c ℓ : ℝ), j < J → j2 < J → x ∈ Ang (lo j) (wd j) → y ∈ Ang (lo j2) (wd j2) → In NA a c → In N l ℓ → ∀ (s n : ℕ), … ≤ ↑(pr s n)
  --> ⊢ (long)
  generalize hW : max (max _ _) (wd j + wd j2 - 1) = W
  --> W : ℕ
  --> hW : max (max (pr 0 ND + pr 2 ND - (4 * ND + 1)) ((pr 3 N + pr 1 N - (4 * N + 1)) / 2)) (wd j + wd j2 - 1) = W
  --> ⊢ ∃ L, (∀ (e : ℕ), L e < NL) ∧ (∀ e < NE, Sm ((if pr 0 ND ≤ PD + 2 * ND ∧ PD + 2 * ND - pr 0 ND < 2 * PD ∧ W < NW ∧ pr 3 N ≤ 4 * N then slot W ((lo j + lo j2) % PS) (PD + 2 * ND - pr 0 ND) (4 * N - pr 3 N) else 0) + 4 * e) = …) ∧ …
  split_ifs with g
  swap
  --> g : ¬(pr 0 ND ≤ PD + 2 * ND ∧ PD + 2 * ND - pr 0 ND < 2 * PD ∧ W < NW ∧ pr 3 N ≤ 4 * N)
  --> ⊢ ∃ L, (∀ (e : ℕ), L e < NL) ∧ (∀ e < NE, Sm (0 + 4 * e) = …) ∧ …
  · exact ⟨fun _ => 0, fun _ => (by decide : 0 < NL), fun e he => by simpa [pack] using F.2.2.2.2.2.2.2.1 (4 * e) (by omega), by intros; /-> x✝ y✝ c✝ ℓ✝ v✝ ω✝ ε✝ : ℝ;  P✝ : ℝ × ℝ;  w✝ u✝ : St;  a✝⁹ : j < J;  a✝⁸ : j2 < J;  a✝⁷ : Sign ε✝;  a✝⁶ : At w✝ P✝ ω✝ c✝;  a✝⁵ : At u✝ (P✝ + ℓ✝ • dir (ω✝ + ε✝ * x✝)) (ω✝ + ε✝ * x✝ + ε✝ * y✝) v✝;  a✝⁴ : x✝ ∈ Ang (lo j) (wd j);  a✝³ : y✝ ∈ Ang (lo j2) (wd j2);  a✝² : In NA a c✝;  a✝¹ : In N l ℓ✝;  a✝ : In N e✝ v✝  ⊢ ↑(beta ((fun x => 0) e✝)) ≤ prepay w✝ u✝ -/ simp [F.2.2.2.2.1.1]⟩
  --> g : pr 0 ND ≤ PD + 2 * ND ∧ PD + 2 * ND - pr 0 ND < 2 * PD ∧ W < NW ∧ pr 3 N ≤ 4 * N
  --> ⊢ ∃ L, (∀ (e : ℕ), L e < NL) ∧ (∀ e < NE, Sm (… + 4 * e) = …) ∧ …
  obtain ⟨g1, g2, g3, g4⟩ := g
  --> g1 : pr 0 ND ≤ PD + 2 * ND;  g2 : PD + 2 * ND - pr 0 ND < 2 * PD;  g3 : W < NW;  g4 : pr 3 N ≤ 4 * N
  have hi := Nat.mod_lt (lo j + lo j2) hP
  --> hi : (lo j + lo j2) % PS < PS
  have lt : ∀ p q, least W ((lo j + lo j2) % PS) p q < NL := fun p q =>
    (least_le W _ hi p q 0 (by omega) 0 (by omega) 0 (by omega)).trans_lt (LV_lt F _ _ _ (Nat.mod_lt _ hP))
  refine ⟨fun e => least W ((lo j + lo j2) % PS) (PD + 2 * ND - pr 0 ND) (4 * N - pr 3 N + e), fun e => lt _ _, fun e he => ?_, ?_⟩
  --> e : ℕ;  he : e < NE  ⊢ (long)
  · have h : 4 * N - pr 3 N + 4 * e < NQ := by omega
    rw [Sm, slot, add_assoc _ _ (4 * e), dv h, md h, dv g2, md g2, dv hi, md hi, levels, if_pos (by omega)]; rfl
  --> ⊢ ∀ {e : ℕ} {x y c ℓ v ω ε : ℝ} {P : ℝ × ℝ} {w u : St}, j < J → j2 < J → Sign ε → At w P ω c → … → x ∈ Ang (lo j) (wd j) → y ∈ Ang (lo j2) (wd j2) → In NA a c → In N l ℓ → In N e v → ↑(beta ((fun e => least W ((lo j + lo j2) % PS) (PD + 2 * ND - pr 0 ND) (4 * N - pr 3 N + e)) e)) ≤ prepay w u
  intro e x y c ℓ v ω ε P w u hj hj2 hε hw hu hx hy hc hl hv
  --> e : ℕ;  x y c ℓ v ω ε : ℝ;  P : ℝ × ℝ;  w u : St;  hj : j < J;  hj2 : j2 < J;  hε : Sign ε
  --> hw : At w P ω c;  hu : At u (P + ℓ • dir (ω + ε * x)) (ω + ε * x + ε * y) v
  --> hx : x ∈ Ang (lo j) (wd j);  hy : y ∈ Ang (lo j2) (wd j2);  hc : In NA a c;  hl : In N l ℓ
  --> hv : In N e v
  have p0 := ps _ _ _ _ hj hj2 hx hy hc hl 0 ND
  --> p0 : ((1 / 2 - c) * sin (x + y + ↑0 * (π / 2)) + ℓ * sin (y + ↑0 * (π / 2)) + 2) * ↑ND ≤ ↑(pr 0 ND)
  have p1 := ps _ _ _ _ hj hj2 hx hy hc hl 1 N
  --> p1 : ((1 / 2 - c) * sin (x + y + ↑1 * (π / 2)) + ℓ * sin (y + ↑1 * (π / 2)) + 2) * ↑N ≤ ↑(pr 1 N)
  have p2 := ps _ _ _ _ hj hj2 hx hy hc hl 2 ND
  --> p2 : ((1 / 2 - c) * sin (x + y + ↑2 * (π / 2)) + ℓ * sin (y + ↑2 * (π / 2)) + 2) * ↑ND ≤ ↑(pr 2 ND)
  have p3 := ps _ _ _ _ hj hj2 hx hy hc hl 3 N
  --> p3 : ((1 / 2 - c) * sin (x + y + ↑3 * (π / 2)) + ℓ * sin (y + ↑3 * (π / 2)) + 2) * ↑N ≤ ↑(pr 3 N)
  obtain ⟨w1, w2, w3⟩ := (show ∀ a b c d n W : ℕ, max (max (a - (4 * d + 1)) ((b - (4 * n + 1)) / 2)) (c - 1) = W →
    a ≤ 4 * d + 1 + W ∧ b ≤ 4 * n + 2 + 2 * W ∧ c ≤ W + 1 by clear * -; intros; omega) _ _ _ _ _ _ hW
  --> w1 : pr 0 ND + pr 2 ND ≤ 4 * ND + 1 + W;  w2 : pr 3 N + pr 1 N ≤ 4 * N + 2 + 2 * W
  --> w3 : wd j + wd j2 ≤ W + 1
  clear hW
  rw [← Nat.cast_le (α := ℝ)] at w1 w2 w3
  --> w1 : ↑(pr 0 ND + pr 2 ND) ≤ ↑(4 * ND + 1 + W);  w2 : ↑(pr 3 N + pr 1 N) ≤ ↑(4 * N + 2 + 2 * W)
  --> w3 : ↑(wd j + wd j2) ≤ ↑(W + 1)
  push_cast at w1 w2 w3 p0 p1 p2 p3
  --> p2 : ((1 / 2 - c) * sin (x + y + 2 * (π / 2)) + ℓ * sin (y + 2 * (π / 2)) + 2) * ↑ND ≤ ↑(pr 2 ND)
  --> p3 : ((1 / 2 - c) * sin (x + y + 3 * (π / 2)) + ℓ * sin (y + 3 * (π / 2)) + 2) * ↑N ≤ ↑(pr 3 N)
  --> w1 : ↑(pr 0 ND) + ↑(pr 2 ND) ≤ 4 * ↑ND + 1 + ↑W;  w2 : ↑(pr 3 N) + ↑(pr 1 N) ≤ 4 * ↑N + 2 + 2 * ↑W
  --> w3 : ↑(wd j) + ↑(wd j2) ≤ ↑W + 1
  --> p0 : ((1 / 2 - c) * sin (x + y + 0 * (π / 2)) + ℓ * sin (y + 0 * (π / 2)) + 2) * ↑ND ≤ ↑(pr 0 ND)
  --> p1 : ((1 / 2 - c) * sin (x + y + 1 * (π / 2)) + ℓ * sin (y + 1 * (π / 2)) + 2) * ↑N ≤ ↑(pr 1 N)
  simp only [show (2 : ℝ) * (π / 2) = π by ring, show (3 : ℝ) * (π / 2) = π / 2 + π by ring, ← add_assoc, one_mul, zero_mul, add_zero, sin_add_pi, sin_add_pi_div_two] at p0 p1 p2 p3
  --> p0 : ((1 / 2 - c) * sin (x + y) + ℓ * sin y + 2) * ↑ND ≤ ↑(pr 0 ND)
  --> p1 : ((1 / 2 - c) * cos (x + y) + ℓ * cos y + 2) * ↑N ≤ ↑(pr 1 N)
  --> p2 : ((1 / 2 - c) * -sin (x + y) + ℓ * -sin y + 2) * ↑ND ≤ ↑(pr 2 ND)
  --> p3 : ((1 / 2 - c) * -cos (x + y) + ℓ * -cos y + 2) * ↑N ≤ ↑(pr 3 N)
  set d := -((1 / 2 - c) * sin (x + y) + ℓ * sin y) with hd
  set t := (1 / 2 - c) * cos (x + y) + ℓ * cos y with ht
  have du0 := du_pos
  --> du0 : 0 < du
  obtain ⟨r, hr⟩ : ∃ r, x + y = (lo j + lo j2 + r) * du := ⟨(x + y) / du - (lo j + lo j2), by field_simp; /-> ⊢ x + y = (↑(lo j) + ↑(lo j2)) * du + (x + y - (↑(lo j) + ↑(lo j2)) * du) -/ ring⟩
  obtain ⟨X, X0, X1, X2⟩ := cell W (x := r) (le_of_mul_le_mul_right (by linarith [hx.1, hy.1]) du0) (le_trans (le_of_mul_le_mul_right (by linarith [hx.2, hy.2]) du0) w3)
  --> X : ℕ;  X0 : X ≤ W;  X1 : ↑X ≤ r;  X2 : r ≤ ↑X + 1
  obtain ⟨Y, Y0, Y1, Y2⟩ := cell W (x := (d - 2) * ND + pr 0 ND) (by rw [hd]; linarith) (by rw [hd]; /-> ⊢ (-((1 / 2 - c) * sin (x + y) + ℓ * sin y) - 2) * ↑ND + ↑(pr 0 ND) ≤ ↑W + 1 -/ linarith)
  --> Y : ℕ;  Y0 : Y ≤ W;  Y1 : ↑Y ≤ (d - 2) * ↑ND + ↑(pr 0 ND);  Y2 : (d - 2) * ↑ND + ↑(pr 0 ND) ≤ ↑Y + 1
  obtain ⟨Q, Q0, Q1, Q2⟩ := cell (2 * W + 2) (x := (v + t - 2) * N + pr 3 N - e) (by rw [ht]; linarith [hv.1]) (by push_cast; /-> ⊢ (v + t - 2) * ↑N + ↑(pr 3 N) - ↑e ≤ 2 * ↑W + 2 + 1 -/ linarith [hv.2])
  --> Q : ℕ;  Q0 : Q ≤ 2 * W + 2;  Q1 : ↑Q ≤ (v + t - 2) * ↑N + ↑(pr 3 N) - ↑e
  --> Q2 : (v + t - 2) * ↑N + ↑(pr 3 N) - ↑e ≤ ↑Q + 1
  have le := least_le W _ hi (PD + 2 * ND - pr 0 ND) (4 * N - pr 3 N + e) X X0 Y Y0 Q Q0
  --> le : least W ((lo j + lo j2) % PS) (PD + 2 * ND - pr 0 ND) (4 * N - pr 3 N + e) ≤ LV (((lo j + lo j2) % PS + X) % PS) (PD + 2 * ND - pr 0 ND + Y) (4 * N - pr 3 N + e + Q)
  rw [Nat.mod_add_mod] at le
  --> le : … ≤ LV ((lo j + lo j2 + X) % PS) (PD + 2 * ND - pr 0 ND + Y) (4 * N - pr 3 N + e + Q)
  have hi' := Nat.mod_lt (lo j + lo j2 + X) hP
  --> hi' : (lo j + lo j2 + X) % PS < PS
  have := F.2.2.2.2.1.2 _ (le.trans_lt (LV_lt F _ _ _ hi')) _ (LV_lt F _ (PD + 2 * ND - pr 0 ND + Y) (4 * N - pr 3 N + e + Q) hi')
  --> this : beta (min (least W ((lo j + lo j2) % PS) (PD + 2 * ND - pr 0 ND) (4 * N - pr 3 N + e)) (LV ((lo j + lo j2 + X) % PS) (PD + 2 * ND - pr 0 ND + Y) (4 * N - pr 3 N + e + Q))) ≤ beta (LV ((lo j + lo j2 + X) % PS) (PD + 2 * ND - pr 0 ND + Y) (4 * N - pr 3 N + e + Q))
  rw [min_eq_left le] at this
  --> this : beta (least W ((lo j + lo j2) % PS) (PD + 2 * ND - pr 0 ND) (4 * N - pr 3 N + e)) ≤ beta (LV ((lo j + lo j2 + X) % PS) (PD + 2 * ND - pr 0 ND + Y) (4 * N - pr 3 N + e + Q))
  refine (Nat.cast_le.2 this).trans ?_
  --> ⊢ ↑(beta (LV ((lo j + lo j2 + X) % PS) (PD + 2 * ND - pr 0 ND + Y) (4 * N - pr 3 N + e + Q))) ≤ prepay w u
  by_cases h : PD + 2 * ND - pr 0 ND + Y < 2 * PD ∧ 4 * N - pr 3 N + e + Q < NQ
  swap
  --> h : ¬(PD + 2 * ND - pr 0 ND + Y < 2 * PD ∧ 4 * N - pr 3 N + e + Q < NQ)
  · rw [LV, if_neg h]; /-> ⊢ ↑(beta 0) ≤ prepay w u -/ simp [F.2.2.2.2.1.1]
  --> h : PD + 2 * ND - pr 0 ND + Y < 2 * PD ∧ 4 * N - pr 3 N + e + Q < NQ
  refine le_prepay ?_
  --> ⊢ Low (LV ((lo j + lo j2 + X) % PS) (PD + 2 * ND - pr 0 ND + Y) (4 * N - pr 3 N + e + Q)) w w.1 1 u
  have hk : (((lo j + lo j2 + X) % PS : ℕ) : ℝ) = lo j + lo j2 + X - PS * ((lo j + lo j2 + X) / PS : ℕ) := eq_sub_of_add_eq (by exact_mod_cast Nat.mod_add_div _ _)
  generalize (lo j + lo j2 + X) / PS = k at hk
  --> k : ℕ;  hk : ↑((lo j + lo j2 + X) % PS) = ↑(lo j) + ↑(lo j2) + ↑X - ↑PS * ↑k
  refine Low.frame F (ω := ω + ε * (k * π)) ⟨_, hi', _, h.1, _, h.2, rfl, x + y - k * π, ?_, d, v + t, ?_, ?_, ?_⟩
    (par_add hw.2.1 (b := -(ε * (k * π))) (by simp [hε.sin]) (by ring)) hε (Or.inl rfl)
  --> ⊢ x + y - ↑k * π ∈ Ang ((lo j + lo j2 + X) % PS) 1
  · rw [Ang, hk, hr, ← PS_du]; push_cast; /-> ⊢ (↑(lo j) + ↑(lo j2) + r) * du - ↑k * (↑PS * du) ∈ Icc ((↑(lo j) + ↑(lo j2) + ↑X - ↑PS * ↑k) * du) ((↑(lo j) + ↑(lo j2) + ↑X - ↑PS * ↑k) * du + 1 * du) -/ constructor <;> nlinarith only [X1, X2, du0]
  --> ⊢ ↑(PD + 2 * ND - pr 0 ND + Y) ≤ d * ↑ND + ↑PD ∧ d * ↑ND + ↑PD ≤ ↑(PD + 2 * ND - pr 0 ND + Y) + 1
  · push_cast [g1]; /-> ⊢ ↑PD + 2 * ↑ND - ↑(pr 0 ND) + ↑Y ≤ d * ↑ND + ↑PD ∧ d * ↑ND + ↑PD ≤ ↑PD + 2 * ↑ND - ↑(pr 0 ND) + ↑Y + 1 -/ constructor <;> linarith only [Y1, Y2]
  --> ⊢ In N (4 * N - pr 3 N + e + Q) (v + t + 2)
  · unfold In; push_cast [g4]; /-> ⊢ 4 * ↑N - ↑(pr 3 N) + ↑e + ↑Q ≤ (v + t + 2) * ↑N ∧ (v + t + 2) * ↑N ≤ 4 * ↑N - ↑(pr 3 N) + ↑e + ↑Q + 1 -/ constructor <;> linarith only [Q1, Q2]
  --> ⊢ At u (w.2 + d • dir (ω + ε * (↑k * π) + ε * (x + y - ↑k * π + π / 2))) (ω + ε * (↑k * π) + ε * (x + y - ↑k * π)) (v + t)
  rw [show ω + ε * (k * π) + ε * (x + y - k * π) = ω + ε * x + ε * y by ring, show ω + ε * (k * π) + ε * (x + y - k * π + π / 2) = ω + ε * x + ε * y + ε * (π / 2) by ring]
  --> ⊢ At u (w.2 + d • dir (ω + ε * x + ε * y + ε * (π / 2))) (ω + ε * x + ε * y) (v + t)
  refine ⟨hu.1, hu.2.1, ?_⟩
  --> ⊢ u.2 = w.2 + d • dir (ω + ε * x + ε * y + ε * (π / 2)) + (v + t - 1 / 2) • dir (ω + ε * x + ε * y)
  have rot : ∀ γ φ, dir (γ - ε * φ) = cos φ • dir γ - sin φ • dir (γ + ε * (π / 2)) := fun γ φ => by
    --> γ φ : ℝ  ⊢ dir (γ - ε * φ) = cos φ • dir γ - sin φ • dir (γ + ε * (π / 2))
    rcases hε with h | h <;> ext <;> simp [h, dir, sin_add, cos_add, sin_sub, cos_sub] <;> ring
  have r1 := rot (ω + ε * x + ε * y) y
  --> r1 : dir (ω + ε * x + ε * y - ε * y) = cos y • dir (ω + ε * x + ε * y) - sin y • dir (ω + ε * x + ε * y + ε * (π / 2))
  have r2 := rot (ω + ε * x + ε * y) (x + y)
  --> r2 : dir (ω + ε * x + ε * y - ε * (x + y)) = cos (x + y) • dir (ω + ε * x + ε * y) - sin (x + y) • dir (ω + ε * x + ε * y + ε * (π / 2))
  rw [add_sub_cancel_right] at r1
  --> r1 : dir (ω + ε * x) = cos y • dir (ω + ε * x + ε * y) - sin y • dir (ω + ε * x + ε * y + ε * (π / 2))
  rw [show ω + ε * x + ε * y - ε * (x + y) = ω by ring] at r2
  --> r2 : dir ω = cos (x + y) • dir (ω + ε * x + ε * y) - sin (x + y) • dir (ω + ε * x + ε * y + ε * (π / 2))
  rw [hu.2.2, hw.2.2, r1, r2, hd, ht]; /-> ⊢ P + ℓ • (cos y • dir (ω + ε * x + ε * y) - sin y • …) + (v - 1 / 2) • dir (ω + ε * x + ε * y) = P + (c - 1 / 2) • (cos (x + y) • dir (ω + ε * x + ε * y) - sin (x + y) • dir (ω + ε * x + ε * y + ε * (π / 2))) + -((1 / 2 - c) * sin (x + y) + ℓ * sin y) • dir (ω + ε * x + ε * y + ε * (π / 2)) + (v + ((1 / 2 - c) * cos (x + y) + ℓ * cos y) - 1 / 2) • dir (ω + ε * x + ε * y) -/ module

lemma tangent_line {i w : ℕ} (hi : i < NL) (hw : w < WM) {Λ : ℝ} (hΛ : 0 ≤ Λ) : w * GS * (1 - exp (-Λ)) ≤ Λ * Gt (i * WM + w) + beta i := by
  have h := F.2.2.2.2.2.1 i hi w hw
  --> h : w * GS ≤ Gt (i * WM + w) ∨ 0 < Gt (i * WM + w) ∧ ↑(w * GS) - ↑(Gt (i * WM + w)) - ↑(Gt (i * WM + w)) * log (↑(w * GS) / ↑(Gt (i * WM + w))) ≤ ↑(beta i)
  rw [← Nat.cast_mul]
  --> ⊢ ↑(w * GS) * (1 - rexp (-Λ)) ≤ Λ * ↑(Gt (i * WM + w)) + ↑(beta i)
  generalize w * GS = W, Gt (i * WM + w) = G at *
  --> W G : ℕ;  h : W ≤ G ∨ 0 < G ∧ ↑W - ↑G - ↑G * log (↑W / ↑G) ≤ ↑(beta i)
  --> ⊢ ↑W * (1 - rexp (-Λ)) ≤ Λ * ↑G + ↑(beta i)
  by_cases c : W ≤ G
  --> c : W ≤ G
  · have : (W : ℝ) ≤ G := Nat.cast_le.2 c
    nlinarith [one_sub_le_exp_neg Λ, W.cast_nonneg (α := ℝ), (beta i).cast_nonneg (α := ℝ)]
  --> c : ¬W ≤ G
  obtain ⟨h0, h⟩ := h.resolve_left c
  --> h0 : 0 < G;  h : ↑W - ↑G - ↑G * log (↑W / ↑G) ≤ ↑(beta i)
  have hG := rpos G h0
  --> hG : 0 < ↑G
  have hW := rpos W (by omega)
  --> hW : 0 < ↑W
  have := mul_le_mul_of_nonneg_left (add_one_le_exp (log (W / G) + -Λ)) hG.le
  --> this : ↑G * (log (↑W / ↑G) + -Λ + 1) ≤ ↑G * rexp (log (↑W / ↑G) + -Λ)
  rw [exp_add, exp_log (by positivity), ← mul_assoc, mul_div_cancel₀ _ hG.ne'] at this
  --> this : ↑G * (log (↑W / ↑G) + -Λ + 1) ≤ ↑W * rexp (-Λ)
  linarith

end Numerics
end

/-! # What the main numerical check says, as inequalities between finite sums -/
noncomputable section
namespace Numerics
open Finset

def lane (i x : ℕ) : ℕ := if i = 0 then x % 2097152 else if i = 1 then x / 2097152 % 2097152 else x / 4398046511104
/-- The child is certainly blocked by the grandparent. -/
abbrev Blk (ja jb s x c l t e : ℕ) : Prop :=
  (E2 ja jb s x l t 0 ≤ c ∧ c + E2 ja jb s x l t 1 < NC) ∧ E2 ja jb s x l t 2 ≤ e ∧ e + E2 ja jb s x l t 3 < NE
/-- The child is certainly blocked by the parent. -/
abbrev Hit (j a l t e : ℕ) : Prop := (E1 j t l 0 ≤ a ∧ a + E1 j t l 1 < NA) ∧ E1 j t l 2 ≤ e ∧ e + E1 j t l 3 < N
def shade2 (ja jb s x l t : ℕ) : ℕ := shade t (E2 ja jb s x l t 0) (E2 ja jb s x l t 1) (E2 ja jb s x l t 2) (E2 ja jb s x l t 3)
def Rs (ja jb s x c k l i : ℕ) : ℕ := ∑ t ∈ range T, ∑ e ∈ range NE, if Blk ja jb s x c l t e then lane i (H jb l k t e) else 0
def rebate (ja jb s x c k n : ℕ) : ℕ := ∑ l ∈ range NB, ∑ i ∈ range 3, share n l i * Rs ja jb s x c k l i
def rebateArm (j j2 s x c k n : ℕ) : ℕ :=
  rebate (mirror (far j2) J j) (mirror (far j2) J j2) ((s + far j2) % 2) x (mirror s NC c) (mirror ((s + far j2) % 2) KA k) n

lemma mirror_lt {n i : ℕ} (s : ℕ) (h : i < n) : mirror s n i < n := by unfold mirror; /-> ⊢ (if s = 0 then i else n - 1 - i) < n -/ split_ifs <;> omega
lemma near_lt {j : ℕ} (h : j < J) : mirror (far j) J j < JH := by
  have : J = 2 * JH := by decide
  by_cases c : j < JH <;> simp only [mirror, far, c, if_true, if_false, one_ne_zero]; /-> c : ¬j < JH  ⊢ J - 1 - j < JH -/ omega
lemma lane_sum {ι : Type} (s : Finset ι) (f : ι → ℕ) (h0 : ∑ x ∈ s, lane 0 (f x) < 2097152) (h1 : ∑ x ∈ s, lane 1 (f x) < 2097152) (i : ℕ) :
    lane i (∑ x ∈ s, f x) = ∑ x ∈ s, lane i (f x) := by
  have : ∑ x ∈ s, f x = ∑ x ∈ s, f x % 2097152 + 2097152 * ∑ x ∈ s, f x / 2097152 % 2097152 + 4398046511104 * ∑ x ∈ s, f x / 4398046511104 := by
    simp only [mul_sum, ← sum_add_distrib]; /-> ⊢ ∑ x ∈ s, f x = ∑ x ∈ s, (f x % 2097152 + 2097152 * (f x / 2097152 % 2097152) + 4398046511104 * (f x / 4398046511104)) -/ exact sum_congr rfl fun x _ => by omega
  simp only [lane, if_true, if_false, one_ne_zero] at h0 h1 ⊢
  --> h0 : ∑ x ∈ s, f x % 2097152 < 2097152;  h1 : ∑ x ∈ s, f x / 2097152 % 2097152 < 2097152
  --> ⊢ (if i = 0 then (∑ x ∈ s, f x) % 2097152 else if i = 1 then (∑ x ∈ s, f x) / 2097152 % 2097152 else (∑ x ∈ s, f x) / 4398046511104) = ∑ x ∈ s, if i = 0 then f x % 2097152 else if i = 1 then f x / 2097152 % 2097152 else f x / 4398046511104
  split_ifs <;> omega
lemma sum_blocks (n r : ℕ) (f : ℕ → ℕ) : ∑ l ∈ range (n * r), f l = ∑ l ∈ range n, ∑ x ∈ range r, f (l * r + x) := by
  induction n with
  --> ⊢ ∑ l ∈ range (0 * r), f l = ∑ l ∈ range 0, ∑ x ∈ range r, f (l * r + x)
  | zero => simp
  --> ih : ∑ l ∈ range (n * r), f l = ∑ l ∈ range n, ∑ x ∈ range r, f (l * r + x)
  --> ⊢ ∑ l ∈ range ((n + 1) * r), f l = ∑ l ∈ range (n + 1), ∑ x ∈ range r, f (l * r + x)
  | succ n ih => rw [add_mul, one_mul, sum_range_add, ih, sum_range_succ]

lemma unpack {a b u v : ℕ} (ha : b < 16777216) (hu : u < 256) (hv : v < 256) (g : ℕ) (hg : a * 1099511627776 + b * 65536 + u * 256 + v = g) :
    g % 256 = v ∧ g / 256 % 256 = u ∧ g / 65536 % 16777216 = b ∧ g / 1099511627776 = a := by omega
lemma quad_eq (u v : ℕ → ℕ) (hu : ∀ i < 4, u i + v i < 65536) (h e0 e1 : ℕ) :
    quad (pack (u 0) (u 1) (u 2) (u 3) + pack (v 0) (v 1) (v 2) (v 3)) h e0 e1 = ∑ i ∈ range 4, if e0 ≤ i ∧ i < e1 then h else max (Gt (u i + v i)) h := by
  have : ∀ z, z = pack (u 0) (u 1) (u 2) (u 3) + pack (v 0) (v 1) (v 2) (v 3) →
      z % 65536 = u 0 + v 0 ∧ z / 65536 % 65536 = u 1 + v 1 ∧ z / 4294967296 % 65536 = u 2 + v 2 ∧ z / 281474976710656 = u 3 + v 3 := by
    intro z; rw [pack, pack]; have := hu 0; have := hu 1; have := hu 2; have := hu 3; /-> z : ℕ;  this✝² : 0 < 4 → u 0 + v 0 < 65536;  this✝¹ : 1 < 4 → u 1 + v 1 < 65536;  this✝ : 2 < 4 → u 2 + v 2 < 65536;  this : 3 < 4 → u 3 + v 3 < 65536  ⊢ z = u 0 + u 1 * 65536 + u 2 * 4294967296 + u 3 * 281474976710656 + (v 0 + v 1 * 65536 + v 2 * 4294967296 + v 3 * 281474976710656) → … -/ omega
  obtain ⟨a, b, c, d⟩ := this _ rfl
  --> a : (pack (u 0) (u 1) (u 2) (u 3) + pack (v 0) (v 1) (v 2) (v 3)) % 65536 = u 0 + v 0
  --> b : (pack (u 0) (u 1) (u 2) (u 3) + pack (v 0) (v 1) (v 2) (v 3)) / 65536 % 65536 = u 1 + v 1
  --> c : (pack (u 0) (u 1) (u 2) (u 3) + pack (v 0) (v 1) (v 2) (v 3)) / 4294967296 % 65536 = u 2 + v 2
  --> d : (pack (u 0) (u 1) (u 2) (u 3) + pack (v 0) (v 1) (v 2) (v 3)) / 281474976710656 = u 3 + v 3
  rw [quad, a, b, c, d]; /-> ⊢ ((((if e0 ≤ 0 ∧ 0 < e1 then h else max (Gt (u 0 + v 0)) h) + if e0 ≤ 1 ∧ 1 < e1 then h else max (Gt (u 1 + v 1)) h) + if e0 ≤ 2 ∧ 2 < e1 then h else max (Gt (u 2 + v 2)) h) + if e0 ≤ 3 ∧ 3 < e1 then h else max (Gt (u 3 + v 3)) h) = … -/ simp only [sum_range_succ, range_zero, sum_empty, zero_add]

attribute [local irreducible] pack quad

/-- The rebate at the fine position `e`, from its values at the coarse nodes. -/
def interp (b : ℕ → ℕ) (e : ℕ) : ℕ := ((RB - 1 - e % RB) * b (e / RB) + e % RB * b (e / RB + 1) + min (b (e / RB)) (b (e / RB + 1))) / RB

variable (F : Facts)
include F

def level (j j2 a l : ℕ) : ℕ → ℕ := (sbase_spec F j j2 a l).choose
lemma V_lt {k j e : ℕ} (hk : k < K) (hj : j < J) (he : e < N) (b : ℕ) : V ((k * J + j) * N + e) - b < WM :=
  (Nat.sub_le _ _).trans_lt (F.2.2.2.2.2.2.2.2.2.2.1 _ (idx_lt (idx_lt hk hj) he))
omit F in
lemma knots_le (x : ℕ) : knots x ≤ KI := div_lt (div_lt (n := N) (by have : 0 < N := (by decide); omega) QA NA) RK KI

lemma shade_spec {ja jb s x l t c k : ℕ} (hj : jb < JH) (hl : l < NB) (ht : t < T) (hk : k < KA) (h : inside (shade2 ja jb s x l t) c = 1) :
    part (addr jb l 0 0 + k) (shade2 ja jb s x l t) = ∑ e ∈ range NE with Blk ja jb s x c l t e, H jb l k t e := by
  have mono := fun e he => F.2.2.2.2.2.2.2.2.2.2.2.2.1 jb hj l hl t ht e he k hk
  --> mono : ∀ e < NE, Hp (addr jb l t e + k) ≤ Hp (addr jb l t (e + 1) + k)
  suffices ∀ x0 x1 x2 x3 g, g = (if x0 + x1 < NC ∧ x2 + x3 < NE then addr 0 0 t (NE - x3) * 1099511627776 + addr 0 0 t x2 * 65536 + (NC - x1) * 256 + x0 else 0) →
      inside g c = 1 → part (addr jb l 0 0 + k) g = ∑ e ∈ range NE with (x0 ≤ c ∧ c + x1 < NC) ∧ x2 ≤ e ∧ e + x3 < NE, H jb l k t e from this _ _ _ _ _ (by rw [shade2, shade]) h
  --> ⊢ ∀ (x0 x1 x2 x3 g : ℕ), (g = if x0 + x1 < NC ∧ x2 + x3 < NE then addr 0 0 t (NE - x3) * 1099511627776 + addr 0 0 t x2 * 65536 + (NC - x1) * 256 + x0 else 0) → inside g c = 1 → part (addr jb l 0 0 + k) g = ∑ e ∈ range NE with (x0 ≤ c ∧ c + x1 < NC) ∧ x2 ≤ e ∧ e + x3 < NE, H jb l k t e
  clear h
  intro x0 x1 x2 x3 g hg h
  --> x0 x1 x2 x3 g : ℕ
  --> hg : g = if x0 + x1 < NC ∧ x2 + x3 < NE then addr 0 0 t (NE - x3) * 1099511627776 + addr 0 0 t x2 * 65536 + (NC - x1) * 256 + x0 else 0
  --> h : inside g c = 1
  split_ifs at hg with c1
  swap
  --> c1 : ¬(x0 + x1 < NC ∧ x2 + x3 < NE);  hg : g = 0
  · simp [hg, inside] at h
  --> c1 : x0 + x1 < NC ∧ x2 + x3 < NE
  --> hg : g = addr 0 0 t (NE - x3) * 1099511627776 + addr 0 0 t x2 * 65536 + (NC - x1) * 256 + x0
  have hC : NC < 256 := by decide
  have lt : addr 0 0 t x2 < 16777216 := by
    have := idx_lt (idx_lt (by clear hg; omega : x2 < NE) ht) (by decide : 0 < KA)
    --> this : (x2 * T + t) * KA + 0 < NE * T * KA
    simpa [addr] using this.trans (by decide : NE * T * KA < 16777216)
  obtain ⟨u1, u2, u3, u4⟩ := unpack lt (by clear hg; omega) (by clear hg; omega) g hg.symm
  --> u1 : g % 256 = x0;  u2 : g / 256 % 256 = NC - x1;  u3 : g / 65536 % 16777216 = addr 0 0 t x2
  --> u4 : g / 1099511627776 = addr 0 0 t (NE - x3)
  rw [inside, u1, u2] at h
  --> h : (if x0 ≤ c ∧ c < NC - x1 then 1 else 0) = 1
  rw [part, u3, u4]
  --> ⊢ Hp (addr jb l 0 0 + k + addr 0 0 t (NE - x3)) - Hp (addr jb l 0 0 + k + addr 0 0 t x2) = …
  clear hg u1 u2 u3 u4 lt
  have h : x0 ≤ c ∧ c < NC - x1 := by by_contra c; rw [if_neg c] at h; /-> h : 0 = 1;  c : ¬(x0 ≤ c✝ ∧ c✝ < NC - x1)  ⊢ False -/ omega
  have ad : ∀ e, addr jb l 0 0 + k + addr 0 0 t e = addr jb l t e + k := fun e => by unfold addr; /-> e : ℕ  ⊢ (((jb * NB + l) * (NE + 1) + 0) * T + 0) * KA + k + (((0 * NB + 0) * (NE + 1) + e) * T + t) * KA = (((jb * NB + l) * (NE + 1) + e) * T + t) * KA + k -/ ring
  rw [ad, ad, show {e ∈ range NE | (x0 ≤ c ∧ c + x1 < NC) ∧ x2 ≤ e ∧ e + x3 < NE} = Ico x2 (NE - x3) by ext; simp; /-> ⊢ a✝ < NE ∧ (x0 ≤ c ∧ c + x1 < NC) ∧ x2 ≤ a✝ ∧ a✝ + x3 < NE ↔ x2 ≤ a✝ ∧ a✝ < NE - x3 -/ omega]
  --> ⊢ Hp (addr jb l t (NE - x3) + k) - Hp (addr jb l t x2 + k) = ∑ e ∈ Ico x2 (NE - x3), H jb l k t e
  have : ∀ n, x2 ≤ n → n ≤ NE → Hp (addr jb l t n + k) = ∑ e ∈ Ico x2 n, H jb l k t e + Hp (addr jb l t x2 + k) := by
    refine Nat.le_induction (by simp) fun n hn ih h => ?_
    --> n : ℕ;  hn : x2 ≤ n
    --> ih : n ≤ NE → Hp (addr jb l t n + k) = ∑ e ∈ Ico x2 n, H jb l k t e + Hp (addr jb l t x2 + k)
    --> h : n + 1 ≤ NE
    --> ⊢ Hp (addr jb l t (n + 1) + k) = ∑ e ∈ Ico x2 (n + 1), H jb l k t e + Hp (addr jb l t x2 + k)
    rw [sum_Ico_succ_top hn, add_right_comm, ← ih (by omega), H, Nat.add_sub_cancel' (mono n h)]
  exact Nat.sub_eq_of_eq_add (this _ (by omega) (by omega))

lemma row_spec {ja jb s x l c k r : ℕ} (hj : jb < JH) (hl : l < NB) (hk : k < KA) (I : Finset ℕ) (g : ℕ → ℕ)
    (hg : ∀ i ∈ I, g i = shade2 ja jb s x l ((r + i) % T)) (hI : ∀ i ∈ I, i < T ∧ inside (g i) c = 1) (n : ℕ) :
    lane n (∑ i ∈ I, part (addr jb l 0 0 + k) (g i)) ≤ Rs ja jb s x c k l n := by
  have hT : 0 < T := by decide
  let A := (I.image fun i => (r + i) % T).sigma fun t => {e ∈ range NE | Blk ja jb s x c l t e}
  have e1 : ∑ i ∈ I, part (addr jb l 0 0 + k) (g i) = ∑ p ∈ A, H jb l k p.1 p.2 := by
    rw [sum_sigma, sum_image fun a ha b hb h => (Nat.ModEq.add_left_cancel' r h).eq_of_lt_of_lt (hI a ha).1 (hI b hb).1]
    --> ⊢ … = ∑ x_1 ∈ I, ∑ s ∈ range NE with Blk ja jb s x c l ((r + x_1) % T) s, H jb l k ⟨(r + x_1) % T, s⟩.fst ⟨(r + x_1) % T, s⟩.snd
    refine sum_congr rfl fun i hi => ?_
    --> i : ℕ;  hi : i ∈ I
    --> ⊢ part (addr jb l 0 0 + k) (g i) = ∑ s ∈ range NE with Blk ja jb s x c l ((r + i) % T) s, H jb l k ⟨(r + i) % T, s⟩.fst ⟨(r + i) % T, s⟩.snd
    have := (hI i hi).2
    --> this : inside (g i) c = 1
    rw [hg i hi] at this ⊢
    --> this : inside (shade2 ja jb s x l ((r + i) % T)) c = 1
    --> ⊢ part (addr jb l 0 0 + k) (shade2 ja jb s x l ((r + i) % T)) = …
    exact shade_spec F hj hl (Nat.mod_lt _ hT) hk this
  have le : ∀ n, ∑ p ∈ A, lane n (H jb l k p.1 p.2) ≤ Rs ja jb s x c k l n := fun n => by
    --> ⊢ ∑ p ∈ A, lane n (H jb l k p.fst p.snd) ≤ Rs ja jb s x c k l n
    rw [sum_sigma, Rs]; simp only [sum_filter]
    --> ⊢ (∑ x_1 ∈ image (fun i => (r + i) % T) I, ∑ a ∈ range NE, if Blk ja jb s x c l x_1 a then lane n (H jb l k x_1 a) else 0) ≤ ∑ t ∈ range T, ∑ e ∈ range NE, if Blk ja jb s x c l t e then lane n (H jb l k t e) else 0
    exact sum_le_sum_of_subset (image_subset_iff.2 fun i _ => mem_range.2 (Nat.mod_lt _ hT))
  have le2 : ∀ n, Rs ja jb s x c k l n ≤ ∑ t ∈ range T, ∑ e ∈ range NE, lane n (H jb l k t e) := fun n =>
    sum_le_sum fun t _ => sum_le_sum fun e _ => by split_ifs <;> simp
  have h := F.2.2.2.2.2.2.2.2.2.2.2.2.2.1 jb hj l hl k hk
  --> h : ∑ t ∈ range T, ∑ e ∈ range NE, H jb l k t e % 2097152 < 2097152 ∧ ∑ t ∈ range T, ∑ e ∈ range NE, H jb l k t e / 2097152 % 2097152 < 2097152
  rw [e1, lane_sum _ _ (((le 0).trans (le2 0)).trans_lt h.1) (((le 1).trans (le2 1)).trans_lt h.2)]
  --> ⊢ ∑ x ∈ A, lane n (H jb l k x.fst x.snd) ≤ Rs ja jb s x c k l n
  exact le n

/-- `B t c k n` is the rebate at the knot `k` and the node `n`. -/
structure Spec (j x : ℕ) (B : ℕ → ℕ → ℕ → ℕ → ℕ) : Prop where
  fit : ∀ t < T, ∀ n ≤ NB, ∀ c < NC, ∀ k < 2 * knots x, ∃ b, B t c ((k + 1) / 2) n ≤ b ∧ B t c (k / 2) n + B t c (k / 2 + 1) n ≤ 2 * b ∧
    8 * (BD * b) ≤ rebateArm j (nxt j + t) 0 x c k n + rebateArm j (nxt j + t) 1 x c k (NB - n)
  row : ∀ k ≤ knots x, ∀ a < NA, ∀ i < RB, ∑ t ∈ range T, ∑ e ∈ range N,
    max (wt (nxt j + t) * if Hit j a (x * RB + i) t e then 0 else
        Gt (level F j (nxt j + t) a (x * RB + i) e * WM + (V ((k * J + (nxt j + t)) * N + e) - interp (B t (a / RC) k) e)))
      (HM * dot x k (H j x (a / RA) t (e / 4))) ≤ UD * U j a k (x * RB + i)

omit F in
lemma of_ite {p : Prop} {_ : Decidable p} (h : (if p then 1 else 0 : ℕ) = 1) : p := by by_contra c; simp [c] at h

lemma task_spec {j x : ℕ} (hj : j < JH) (hx : x < NB) : ∃ B, Spec F j x B := by
  have h := F.2.2.2.2.2.2.2.2.2.2.2.2.2.2.2.1 _ (idx_lt hj hx)
  --> h : task ((j * NB + x) / NB) ((j * NB + x) % NB) = 1
  have hJ : j < J := hj.trans (by decide)
  rw [dv hx, md hx] at h
  --> h : task j x = 1
  unfold task at h
  extract_lets kn j0 maybe nodeAt ND2 edgeAt shadeAt geo wide checked window win run base overlap core R0 blocked R reach along both BT fitted BK SX inv knot at h
  --> kn j0 : ℕ;  maybe : ℕ → ℕ;  nodeAt : ℕ → ℕ → ℕ → ℕ → ℕ → ℕ;  ND2 : ℕ → ℕ;  edgeAt : ℕ → ℕ → ℕ → ℕ
  --> shadeAt : ℕ → ℕ → ℕ → ℕ → ℕ;  geo wide : ℕ → ℕ;  checked : ℕ → ℕ → ℕ → ℕ → ℕ;  window : ℕ → ℕ → ℕ
  --> win : ℕ → ℕ;  run : ℕ → ℕ → ℕ → ℕ;  base : ℕ → ℕ;  overlap : ℕ → ℕ → ℕ;  core R0 : ℕ → ℕ
  --> blocked : ℕ → ℕ → ℕ → ℕ → ℕ → ℕ;  R reach : ℕ → ℕ;  along both : ℕ → ℕ → ℕ → ℕ → ℕ;  BT : ℕ → ℕ
  --> fitted : ℕ → ℕ → ℕ;  BK SX inv knot : ℕ → ℕ
  --> h : (if (∀ y < T * (NB + 1) * NC, ∀ k < 2 * kn, BK (y * K + (k + 1) / 2) ≤ BT (y * KA + k) ∧ BK (y * K + k / 2) + BK (y * K + (k / 2 + 1)) ≤ 2 * BT (y * KA + k)) ∧ ∀ k < kn + 1, knot k = 1 then 1 else 0) = 1
  obtain ⟨h1, h2⟩ := of_ite h
  --> h1 : ∀ y < T * (NB + 1) * NC, ∀ k < 2 * kn, BK (y * K + (k + 1) / 2) ≤ BT (y * KA + k) ∧ BK (y * K + k / 2) + BK (y * K + (k / 2 + 1)) ≤ 2 * BT (y * KA + k)
  --> h2 : ∀ k < kn + 1, knot k = 1
  clear h
  have hwin : ∀ row c, window row c ≠ 1023 → ∀ i ∈ Ico (window row c / 1024) (window row c / 1024 + window row c % 1024), i < T ∧ inside (geo (row * T + i)) c = 1 := by
    have : ∀ b c st n, checked b c st n ≠ 1023 → ∀ i ∈ Ico (checked b c st n / 1024) (checked b c st n / 1024 + checked b c st n % 1024), i < T ∧ inside (geo (b + i)) c = 1 := by
      intro b c st n
      --> b c st n : ℕ
      simp only [checked]
      split_ifs with g
      swap
      --> g : ¬(st + n ≤ T ∧ ∑ i ∈ range n, (1 - inside (geo (b + (st + i))) c) = 0)
      --> ⊢ 1023 ≠ 1023 → ∀ i ∈ Ico (1023 / 1024) (1023 / 1024 + 1023 % 1024), i < T ∧ inside (geo (b + i)) c = 1
      · exact fun h => absurd rfl h
      --> g : st + n ≤ T ∧ ∑ i ∈ range n, (1 - inside (geo (b + (st + i))) c) = 0
      --> ⊢ st * 1024 + n ≠ 1023 → ∀ i ∈ Ico ((st * 1024 + n) / 1024) ((st * 1024 + n) / 1024 + (st * 1024 + n) % 1024), i < T ∧ inside (geo (b + i)) c = 1
      have hn : n < 1024 := (le_add_self.trans g.1).trans_lt (by decide)
      rw [dv hn, md hn]
      --> ⊢ st * 1024 + n ≠ 1023 → ∀ i ∈ Ico st (st + n), i < T ∧ inside (geo (b + i)) c = 1
      intro _ i hi
      --> a✝ : st * 1024 + n ≠ 1023;  i : ℕ;  hi : i ∈ Ico st (st + n)
      obtain ⟨i, rfl⟩ := Nat.exists_eq_add_of_le (mem_Ico.1 hi).1
      --> hi : st + i ∈ Ico st (st + n)  ⊢ st + i < T ∧ inside (geo (b + (st + i))) c = 1
      have := Nat.le_of_sub_eq_zero (sum_eq_zero_iff.1 g.2 i (mem_range.2 (Nat.lt_of_add_lt_add_left (mem_Ico.1 hi).2)))
      --> this : 1 ≤ inside (geo (b + (st + i))) c
      exact ⟨(mem_Ico.1 hi).2.trans_le g.1, le_antisymm (by unfold inside; split_ifs <;> simp) this⟩
    exact fun row c => this _ _ _ _
  have hrun : ∀ b q s n, run b (q + s) n = ∑ i ∈ Ico s (s + n), part b (geo (q + i)) := fun b q s n => by
    --> b q s n : ℕ  ⊢ run b (q + s) n = ∑ i ∈ Ico s (s + n), part b (geo (q + i))
    simp only [run, sum_Ico_eq_sum_range, Nat.add_sub_cancel_left, add_assoc]
  have hR : ∀ y, ∀ k < KA, ∃ I : Finset ℕ, (∀ i ∈ I, i < T ∧ inside (geo (y / NC * T + i)) (mirror (y / NC / NB % 2) NC (y % NC)) = 1) ∧
      R (y * KA + k) = ∑ i ∈ I, part (base (y / NC * KA + k)) (geo (y / NC * T + i)) := by
    intro y k hk
    --> y k : ℕ;  hk : k < KA
    have e4 : y / 4 * 4 / NC = y / NC := by
      rw [show NC = 4 * (NC / 4) by decide, ← Nat.div_div_eq_div_mul, ← Nat.div_div_eq_div_mul, Nat.mul_div_cancel _ (by decide)]
    simp only [R, blocked, R0, dv hk, md hk, e4, hrun]
    by_cases c1 : 2 * kn ≤ k ∨ win y = 0
    --> c1 : 2 * kn ≤ k ∨ win y = 0  ⊢ (long)
    · exact ⟨∅, by simp, by rw [if_pos c1, sum_empty]⟩
    --> c1 : ¬(2 * kn ≤ k ∨ win y = 0)  ⊢ (long)
    rw [if_neg c1, if_neg (not_or.1 c1).1]
    by_cases c2 : win y = 1023
    --> c2 : win y = 1023  ⊢ (long)
    · refine ⟨{i ∈ range T | inside (geo (y / NC * T + i)) (mirror (y / NC / NB % 2) NC (y % NC)) = 1}, fun i hi => by simpa only [mem_filter, mem_range] using hi, ?_⟩
      rw [if_pos c2, sum_filter]
      --> ⊢ ∑ x ∈ range T, part (base (y / NC * KA + k)) (geo (y / NC * T + x)) * inside (geo (y / NC * T + x)) … = ∑ a ∈ range T, if inside (geo (y / NC * T + a)) (mirror (y / NC / NB % 2) NC (y % NC)) = 1 then part (base (y / NC * KA + k)) (geo (y / NC * T + a)) else 0
      have : ∀ p g c, p * inside g c = if inside g c = 1 then p else 0 := fun p g c => by unfold inside; /-> p g c : ℕ  ⊢ (p * if g % 256 ≤ c ∧ c < g / 256 % 256 then 1 else 0) = if (if g % 256 ≤ c ∧ c < g / 256 % 256 then 1 else 0) = 1 then p else 0 -/ split <;> simp
      exact sum_congr rfl fun i _ => this _ _ _
    --> c2 : ¬win y = 1023  ⊢ (long)
    refine ⟨_, hwin _ _ c2, ?_⟩
    rw [if_neg c2]
    split_ifs with c3
    --> c3 : win y / 1024 ≤ core (y / 4) / 1024 ∧ core (y / 4) / 1024 + core (y / 4) % 1024 ≤ win y / 1024 + win y % 1024
    --> ⊢ (long)
    · rw [Nat.add_sub_cancel' c3.1, Nat.add_sub_cancel' c3.2, sum_Ico_consecutive _ c3.1 le_self_add, sum_Ico_consecutive _ (c3.1.trans le_self_add) c3.2]
    --> c3 : ¬(win y / 1024 ≤ core (y / 4) / 1024 ∧ core (y / 4) / 1024 + core (y / 4) % 1024 ≤ win y / 1024 + win y % 1024)
    --> ⊢ ∑ x ∈ Ico (win y / 1024) (win y / 1024 + win y % 1024), part (base (y / NC * KA + k)) (geo (y / NC * T + x)) = ∑ x ∈ Ico (window (y / NC) … / 1024) (window (y / NC) (mirror (y / NC / NB % 2) NC (y % NC)) / 1024 + window (y / NC) (mirror (y / NC / NB % 2) NC (y % NC)) % 1024), part (base (y / NC * KA + k)) (geo (y / NC * T + x))
    · rfl
  have halong : ∀ t < T, ∀ s < 2, ∀ c < NC, ∀ k < KA, ∀ n ≤ NB, 8 * along (t * 2 + s) c k n ≤ rebateArm j (nxt j + t) s x c k n := by
    intro t ht s hs c hc k hk n hn
    --> t : ℕ;  ht : t < T;  s : ℕ;  hs : s < 2;  c : ℕ;  hc : c < NC;  k : ℕ;  hk : k < KA;  n : ℕ
    --> hn : n ≤ NB
    simp only [along]
    --> ⊢ 8 * ∑ l ∈ range (min n (reach ((t * 2 + s) * NC + c))), weigh (oml (n * NB + l)) (R (((t * 2 + s) * NB * NC + c) * KA + k + l * (NC * KA))) ≤ rebateArm j (nxt j + t) s x c k n
    rw [mul_sum, rebateArm, rebate]
    --> ⊢ ∑ i ∈ …, 8 * weigh (oml (n * NB + i)) (R (… + i * (NC * KA))) ≤ ∑ l ∈ range NB, ∑ i ∈ range 3, share n l i * Rs (mirror (far (nxt j + t)) J j) (mirror (far (nxt j + t)) J (nxt j + t)) ((s + far (nxt j + t)) % 2) x (mirror s NC c) (mirror ((s + far (nxt j + t)) % 2) KA k) l i
    refine (sum_le_sum fun l hl => ?_).trans (sum_le_sum_of_subset (range_mono ((min_le_left _ _).trans hn)))
    --> l : ℕ;  hl : l ∈ range (min n (reach ((t * 2 + s) * NC + c)))
    --> ⊢ 8 * weigh (oml (n * NB + l)) (R (… + l * (NC * KA))) ≤ …
    have hln : l < n := (mem_range.1 hl).trans_le (min_le_left _ _)
    have hl := hln.trans_le hn
    --> hl : l < NB
    obtain ⟨I, hI, e⟩ := hR (((t * 2 + s) * NB + l) * NC + c) k hk
    --> I : Finset ℕ
    --> hI : ∀ i ∈ I, i < T ∧ inside (geo ((((t * 2 + s) * NB + l) * NC + c) / NC * T + i)) (mirror ((((t * 2 + s) * NB + l) * NC + c) / NC / NB % 2) NC ((((t * 2 + s) * NB + l) * NC + c) % NC)) = 1
    --> e : R ((((t * 2 + s) * NB + l) * NC + c) * KA + k) = ∑ i ∈ I, part (base ((((t * 2 + s) * NB + l) * NC + c) / NC * KA + k)) (geo ((((t * 2 + s) * NB + l) * NC + c) / NC * T + i))
    simp only [base, dv hc, md hc, dv hl, md hl, dv hs, md hs, dv hk, md hk] at hI e
    --> hI : ∀ i ∈ I, i < T ∧ inside (geo (((t * 2 + s) * NB + l) * T + i)) (mirror s NC c) = 1
    --> e : … = ∑ x ∈ I, part (addr (mirror (far (j0 + t)) J (j0 + t)) l 0 0 + mirror ((s + far (j0 + t)) % 2) KA k) (geo (((t * 2 + s) * NB + l) * T + x))
    have key := row_spec F (ja := mirror (far (j0 + t)) J j) (s := (s + far (j0 + t)) % 2) (x := x) (r := rot j t) (near_lt (j := j0 + t) (nxt_lt F hJ ht)) hl
      (mirror_lt ((s + far (j0 + t)) % 2) hk) I (fun i => geo (((t * 2 + s) * NB + l) * T + i)) (fun i hi => by
        --> i : ℕ;  hi : i ∈ I
        --> ⊢ geo (((t * 2 + s) * NB + l) * T + i) = shade2 (mirror (far (j0 + t)) J j) (mirror (far (j0 + t)) J (j0 + t)) ((s + far (j0 + t)) % 2) x l ((rot j t + i) % T)
        have hi' := hI i hi
        --> hi' : i < T ∧ inside (geo (((t * 2 + s) * NB + l) * T + i)) (mirror s NC c) = 1
        simp only [geo, shadeAt, dv hi'.1, md hi'.1, dv hl, md hl, dv hs, md hs] at hi' ⊢
        --> hi' : i < T ∧ inside (if inside (maybe ((t * 2 + s) * T + i)) l = 0 then 0 else shade ((rot j t + i) % T) (edgeAt (((t * 2 + s) * T + i) * 4 + 0) l NC) (edgeAt (((t * 2 + s) * T + i) * 4 + 1) l NC) (edgeAt (((t * 2 + s) * T + i) * 4 + 2) l NE) (edgeAt (((t * 2 + s) * T + i) * 4 + 3) l NE)) (mirror s NC c) = 1
        --> ⊢ (if inside (maybe ((t * 2 + s) * T + i)) l = 0 then 0 else shade ((rot j t + i) % T) (edgeAt (((t * 2 + s) * T + i) * 4 + 0) l NC) (edgeAt (((t * 2 + s) * T + i) * 4 + 1) l NC) (edgeAt (((t * 2 + s) * T + i) * 4 + 2) l NE) (edgeAt (((t * 2 + s) * T + i) * 4 + 3) l NE)) = …
        split_ifs at hi' ⊢
        --> h✝ : inside (maybe ((t * 2 + s) * T + i)) l = 0;  hi' : i < T ∧ inside 0 (mirror s NC c) = 1
        --> ⊢ 0 = shade2 (mirror (far (j0 + t)) J j) (mirror (far (j0 + t)) J (j0 + t)) ((s + far (j0 + t)) % 2) x l ((rot j t + i) % T)
        · simp [inside] at hi'
        --> h✝ : ¬inside (maybe ((t * 2 + s) * T + i)) l = 0
        --> hi' : i < T ∧ inside (shade ((rot j t + i) % T) … … … …) (mirror s NC c) = 1
        --> ⊢ shade ((rot j t + i) % T) (edgeAt (((t * 2 + s) * T + i) * 4 + 0) l NC) (edgeAt (((t * 2 + s) * T + i) * 4 + 1) l NC) (edgeAt (((t * 2 + s) * T + i) * 4 + 2) l NE) (edgeAt (((t * 2 + s) * T + i) * 4 + 3) l NE) = shade2 (mirror (far (j0 + t)) J j) (mirror (far (j0 + t)) J (j0 + t)) ((s + far (j0 + t)) % 2) x l ((rot j t + i) % T)
        · have q1 : l / BH + 1 < 3 := Nat.succ_lt_succ (div_lt hl BH 2)
          have q0 := Nat.lt_of_succ_lt q1
          --> q0 : l / BH < 3
          have : ∀ m < 4, edgeAt (((t * 2 + s) * T + i) * 4 + m) l (if m < 2 then NC else NE) =
              E2 (mirror (far (j0 + t)) J j) (mirror (far (j0 + t)) J (j0 + t)) ((s + far (j0 + t)) % 2) x l ((rot j t + i) % T) m := fun m hm => by
            --> m : ℕ;  hm : m < 4
            --> ⊢ edgeAt (((t * 2 + s) * T + i) * 4 + m) l (if m < 2 then NC else NE) = E2 (mirror (far (j0 + t)) J j) (mirror (far (j0 + t)) J (j0 + t)) ((s + far (j0 + t)) % 2) x l ((rot j t + i) % T) m
            simp only [edgeAt, ND2, nodeAt, E2, dv q0, md q0, dv q1, md q1, dv hm, md hm, dv hi'.1, md hi'.1, dv hs, md hs]
          rw [shade2, ← this 0 (by decide), ← this 1 (by decide), ← this 2 (by decide), ← this 3 (by decide)]
          --> ⊢ … = shade ((rot j t + i) % T) (edgeAt (((t * 2 + s) * T + i) * 4 + 0) l (if 0 < 2 then NC else NE)) (edgeAt (((t * 2 + s) * T + i) * 4 + 1) l (if 1 < 2 then NC else NE)) (edgeAt (((t * 2 + s) * T + i) * 4 + 2) l (if 2 < 2 then NC else NE)) (edgeAt (((t * 2 + s) * T + i) * 4 + 3) l (if 3 < 2 then NC else NE))
          simp only [Nat.reduceLT, if_true, if_false]) hI
    --> key : ∀ (n : ℕ), lane n (∑ i ∈ I, part (addr (mirror (far (j0 + t)) J (j0 + t)) l 0 0 + mirror ((s + far (j0 + t)) % 2) KA k) (geo (((t * 2 + s) * NB + l) * T + i))) ≤ Rs (mirror (far (j0 + t)) J j) (mirror (far (j0 + t)) J (j0 + t)) ((s + far (j0 + t)) % 2) x (mirror s NC c) (mirror ((s + far (j0 + t)) % 2) KA k) l n
    rw [← e] at key
    --> key : ∀ (n : ℕ), lane n (R ((((t * 2 + s) * NB + l) * NC + c) * KA + k)) ≤ …
    rw [show ((t * 2 + s) * NB * NC + c) * KA + k + l * (NC * KA) = (((t * 2 + s) * NB + l) * NC + c) * KA + k by ring]
    --> ⊢ 8 * weigh (oml (n * NB + l)) (R ((((t * 2 + s) * NB + l) * NC + c) * KA + k)) ≤ …
    have : ∀ r, 8 * weigh (oml (n * NB + l)) r ≤ ∑ i ∈ range 3, share n l i * lane i r := fun r => by
      --> r : ℕ  ⊢ 8 * weigh (oml (n * NB + l)) r ≤ ∑ i ∈ range 3, share n l i * lane i r
      have : ∀ a b : ℕ, 8 * (a * (b / 8)) ≤ a * b := fun a b => by rw [mul_left_comm]; /-> a b : ℕ  ⊢ a * (8 * (b / 8)) ≤ a * b -/ exact Nat.mul_le_mul_left _ (Nat.mul_div_le _ _)
      rw [weigh, mul_add, mul_add]
      --> ⊢ 8 * (oml (n * NB + l) % 65536 * (r % 2097152 / 8)) + 8 * (oml (n * NB + l) / 65536 % 65536 * (r / 2097152 % 2097152 / 8)) + 8 * (oml (n * NB + l) / 4294967296 % 65536 * (r / 4398046511104 / 8)) ≤ …
      refine (add_le_add (add_le_add (this _ _) (this _ _)) (this _ _)).trans_eq ?_
      --> ⊢ oml (n * NB + l) % 65536 * (r % 2097152) + oml (n * NB + l) / 65536 % 65536 * (r / 2097152 % 2097152) + … * (r / 4398046511104) = …
      simp [sum_range_succ, share, lane, hln]
    exact (this _).trans (sum_le_sum fun i _ => Nat.mul_le_mul_left _ (key i))
  have hkn : kn ≤ KI := knots_le x
  refine ⟨fun t c k n => BK (((t * (NB + 1) + n) * NC + c) * K + k), fun t ht n hn c hc k hk => ?_, fun k hk a ha i hi => ?_⟩
  --> t : ℕ;  ht : t < T;  n : ℕ;  hn : n ≤ NB;  c : ℕ;  hc : c < NC;  k : ℕ;  hk : k < 2 * knots x
  --> ⊢ ∃ b, BK (((t * (NB + 1) + n) * NC + c) * K + (k + 1) / 2) ≤ b ∧ BK (((t * (NB + 1) + n) * NC + c) * K + k / 2) + BK (((t * (NB + 1) + n) * NC + c) * K + (k / 2 + 1)) ≤ 2 * b ∧ 8 * (BD * b) ≤ rebateArm j (nxt j + t) 0 x c k n + rebateArm j (nxt j + t) 1 x c k (NB - n)
  · have hn' := Nat.lt_succ_of_le hn
    --> hn' : n < NB.succ
    have hk' : k < KA := hk.trans_le ((Nat.mul_le_mul_left 2 hkn).trans (by decide))
    obtain ⟨b1, b2⟩ := h1 _ (idx_lt (idx_lt ht hn') hc) k hk
    --> b1 : BK (((t * (NB + 1) + n) * NC + c) * K + (k + 1) / 2) ≤ BT (((t * (NB + 1) + n) * NC + c) * KA + k)
    --> b2 : BK (((t * (NB + 1) + n) * NC + c) * K + k / 2) + BK (((t * (NB + 1) + n) * NC + c) * K + (k / 2 + 1)) ≤ 2 * BT (((t * (NB + 1) + n) * NC + c) * KA + k)
    refine ⟨_, b1, b2, ?_⟩
    --> ⊢ 8 * (BD * BT (((t * (NB + 1) + n) * NC + c) * KA + k)) ≤ …
    simp only [BT, both, dv hk', md hk', dv hc, md hc, dv hn', md hn']
    --> ⊢ 8 * (BD * if 2 * kn ≤ k then 0 else (along (t * 2 + 0) c k n + along (t * 2 + 1) c k (NB - n)) / BD) ≤ …
    rw [if_neg (not_le.2 hk)]
    --> ⊢ 8 * (BD * (… / BD)) ≤ …
    exact (Nat.mul_le_mul_left 8 (Nat.mul_div_le _ _)).trans ((mul_add _ _ _).trans_le
      (add_le_add (halong t ht 0 (by decide) c hc k hk' n hn) (halong t ht 1 (by decide) c hc k hk' _ (Nat.sub_le _ _))))
  --> k : ℕ;  hk : k ≤ knots x;  a : ℕ;  ha : a < NA;  i : ℕ;  hi : i < RB
  --> ⊢ ∑ t ∈ range T, ∑ e ∈ range N, max (wt (nxt j + t) * if Hit j a (x * RB + i) t e then 0 else Gt (level F j (nxt j + t) a (x * RB + i) e * WM + (V ((k * J + (nxt j + t)) * N + e) - interp (fun n => BK (((t * (NB + 1) + n) * NC + a / RC) * K + k)) e))) (HM * dot x k (H j x (a / RA) t (e / 4))) ≤ UD * U j a k (x * RB + i)
  have h := h2 k (Nat.lt_succ_of_le hk)
  --> h : knot k = 1
  have hK : k < K := (hk.trans hkn).trans_lt (by decide)
  have h := of_ite (of_ite h (a / RC) (div_lt ha RC NC)) (a % RC) (Nat.mod_lt _ (by decide)) i hi
  rw [Nat.div_add_mod'] at h
  refine le_trans (sum_le_sum fun t ht => ?_) h
  --> t : ℕ;  ht : t ∈ range T  ⊢ (long)
  clear h h1 h2 halong hR hrun hwin
  rw [mem_range] at ht
  --> ht : t < T  ⊢ (long)
  obtain ⟨s1, s2, -⟩ := (sbase_spec F j (nxt j + t) a (x * RB + i)).choose_spec
  --> s1 : ∀ (e : ℕ), ⋯.choose e < NL
  --> s2 : ∀ e < NE, Sm (sbase j (nxt j + t) a (x * RB + i) + 4 * e) = pack (⋯.choose (4 * e) * WM) (⋯.choose (4 * e + 1) * WM) (⋯.choose (4 * e + 2) * WM) (⋯.choose (4 * e + 3) * WM)
  --> ⊢ (long)
  rw [← level.eq_1 F] at s1 s2
  --> s1 : ∀ (e : ℕ), level F j (nxt j + t) a (x * RB + i) e < NL
  --> s2 : ∀ e < NE, … = pack (level F j (nxt j + t) a (x * RB + i) (4 * e) * WM) (level F j (nxt j + t) a (x * RB + i) (4 * e + 1) * WM) (level F j (nxt j + t) a (x * RB + i) (4 * e + 2) * WM) (level F j (nxt j + t) a (x * RB + i) (4 * e + 3) * WM)
  --> ⊢ (long)
  rw [show range N = range (NE * 4) from rfl, sum_blocks]
  beta_reduce
  simp only [SX, j0, dv ht, md ht, dv hi, md hi]
  rw [mul_sum]
  refine sum_le_sum fun e he => ?_
  --> e : ℕ;  he : e ∈ range NE  ⊢ (long)
  rw [mem_range] at he
  --> he : e < NE  ⊢ (long)
  simp only [dv he, md he, dv ht, md ht, s2 e he, inv]
  generalize BK = BK'
  --> BK' : ℕ → ℕ  ⊢ (long)
  refine le_of_le_of_eq ?_ (congrArg (wt (nxt j + t) * ·) (quad_eq (fun q => level F j (nxt j + t) a (x * RB + i) (4 * e + q) * WM)
    (fun q => V ((k * J + (nxt j + t)) * N + (4 * e + q)) - interp (fun n => BK' (((t * (NB + 1) + n) * NC + a / RC) * K + k)) (4 * e + q))
    (fun q hq => (idx_lt (s1 _) (V_lt F hK (nxt_lt F hJ ht) (by rw [mul_comm]; exact idx_lt he hq) _)).trans_le (by decide)) _ _ _).symm)
  rw [mul_sum]
  refine sum_le_sum fun q hq => ?_
  --> q : ℕ;  hq : q ∈ range 4  ⊢ (long)
  rw [dv (mem_range.1 hq), mul_comm e]
  have fl : ∀ d, HM * d ≤ wt (nxt j + t) * ((d * (HM * 4096 / wt (nxt j + t) + 1) + 4095) / 4096) := by
    have : ∀ m w v d : ℕ, m * 4096 < w * v → m * d ≤ w * ((d * v + 4095) / 4096) := by
      clear * -
      intro m w v d h
      --> m w v d : ℕ;  h : m * 4096 < w * v
      have : d * v ≤ 4096 * ((d * v + 4095) / 4096) := by omega
      nlinarith [Nat.mul_le_mul_left w this, Nat.mul_le_mul_left d h.le]
    exact fun d => this _ _ _ d (Nat.lt_mul_div_succ _ (types F (nxt_lt F hJ ht)).2.1)
  have fin : ∀ (p : Prop) [Decidable p] (x2 x3 n e q w g f h : ℕ), f ≤ w * h → max (w * if p ∧ x2 ≤ 4 * e + q ∧ 4 * e + q + x3 < n then 0 else g) f ≤
      w * if x2 - 4 * e ≤ q ∧ q < (if p then n - x3 else 0) - 4 * e then h else max g h := by
    clear * -
    intro p _ x2 x3 n e q w g f h hf
    --> p : Prop;  x2 x3 n w g f h : ℕ;  hf : f ≤ w * h
    have : (x2 - 4 * e ≤ q ∧ q < (if p then n - x3 else 0) - 4 * e) ↔ (p ∧ x2 ≤ 4 * e + q ∧ 4 * e + q + x3 < n) := by by_cases h : p <;> simp [h]; /-> hf : f ≤ w * h✝;  h : p  ⊢ x2 ≤ q + 4 * e ∧ q < n - x3 - 4 * e ↔ x2 ≤ 4 * e + q ∧ 4 * e + q + x3 < n -/ omega
    simp only [this]
    --> ⊢ … ≤ w * if p ∧ x2 ≤ 4 * e + q ∧ 4 * e + q + x3 < n then h else max g h
    split_ifs
    --> h✝ : p ∧ x2 ≤ 4 * e + q ∧ 4 * e + q + x3 < n  ⊢ max (w * 0) f ≤ w * h
    · simpa using hf
    --> h✝ : ¬(p ∧ x2 ≤ 4 * e + q ∧ 4 * e + q + x3 < n)  ⊢ max (w * g) f ≤ w * max g h
    · rw [mul_max]; /-> ⊢ max (w * g) f ≤ max (w * g) (w * h) -/ exact max_le_max le_rfl hf
  exact fin _ _ _ _ _ _ _ _ _ _ (fl _)

end Numerics
end

/-! # Junction types that ignore the absolute angle -/
noncomputable section
namespace Numerics
open Set Real Sticks

def Tau (j : ℕ) (τ : ℝ) : Prop := True
lemma Tau.neg {j : ℕ} {τ : ℝ} (h : Tau j τ) (hj : j < J) : Tau (J - 1 - j) (-τ) := trivial
lemma tau_ex {y : St} (h : Ok y) : ∃ j < J, Tau j (tau 1 y) := ⟨0, by decide, trivial⟩
lemma used_spec {j i : ℕ} {y u : St} {ω ε ψ : ℝ} (hε : Sign ε) (h : Tau j (tau ε y)) (hy : sin (y.1 - ω) = 0) (ok : Ok u)
    (hu : sin (u.1 - (ω + ε * ψ)) = 0) (hψ : ψ ∈ Ang i 1) : used j i ≠ 0 := one_ne_zero

lemma children (F : Facts) {j : ℕ} {y : St} {ω ε : ℝ} (hj : j < J) (hε : Sign ε) (h : Tau j (tau ε y)) (hy : sin (y.1 - ω) = 0) :
    ∃ I : ℕ → Set ℝ, (∀ t < T, IsCompact (I t) ∧ I t ⊆ Ang (lo (nxt j + t)) (wd (nxt j + t)) ∧
      ∫⁻ θ in I t, ENNReal.ofReal |sin θ| ≤ ENNReal.ofReal (wt (nxt j + t) / WS)) ∧
    ∀ z, Ok z → ∃ t < T, ∃ θ ∈ I t, sin (z.1 - (ω + ε * θ)) = 0 ∧ Tau (nxt j + t) (tau ε z) := by
  simp only [(F.2.1.2 j hj).1, zero_add]
  --> ⊢ ∃ I, (∀ t < T, IsCompact (I t) ∧ I t ⊆ Ang (lo t) (wd t) ∧ … ≤ ENNReal.ofReal (↑(wt t) / ↑WS)) ∧ ∀ (z : St), Ok z → ∃ t < T, ∃ θ ∈ I t, sin (z.1 - (ω + ε * θ)) = 0 ∧ Tau t (tau ε z)
  have d0 := du_pos
  --> d0 : 0 < du
  have top : ∀ k t, t + k + 1 = J → lo t + wd t ≤ 3 * PS := by
    intro k
    --> k : ℕ  ⊢ ∀ (t : ℕ), t + k + 1 = J → lo t + wd t ≤ 3 * PS
    induction k with
    --> ⊢ ∀ (t : ℕ), t + 0 + 1 = J → lo t + wd t ≤ 3 * PS
    | zero => intro t ht; /-> t : ℕ;  ht : t + 0 + 1 = J -/ rw [(F.2.1.2 t (by omega)).2.2.1, if_neg (by omega)]
    --> ih : ∀ (t : ℕ), t + k + 1 = J → lo t + wd t ≤ 3 * PS
    --> ⊢ ∀ (t : ℕ), t + (k + 1) + 1 = J → lo t + wd t ≤ 3 * PS
    | succ k ih => intro t ht; rw [(F.2.1.2 t (by omega)).2.2.1, if_pos (by omega)]; have := ih (t + 1) (by omega); /-> t : ℕ;  ht : t + (k + 1) + 1 = J;  this : lo (t + 1) + wd (t + 1) ≤ 3 * PS  ⊢ lo (t + 1) ≤ 3 * PS -/ omega
  have eT : T = J := by decide
  refine ⟨fun t => Ang (lo t) (wd t), fun t ht => ⟨isCompact_Icc, le_rfl, ?_⟩, fun z _ => ?_⟩
  --> t : ℕ;  ht : t < T
  --> ⊢ ∫⁻ (θ : ℝ) in (fun t => Ang (lo t) (wd t)) t, ENNReal.ofReal |sin θ| ≤ ENNReal.ofReal (↑(wt t) / ↑WS)
  · obtain ⟨_, h1, _, h3⟩ := F.2.1.2 t (eT ▸ ht)
    --> left✝¹ : nxt t = 0;  h1 : 2 * PS ≤ lo t
    --> left✝ : lo t + wd t = if t + 1 < J then lo (t + 1) else 3 * PS
    --> h3 : ↑WS * (cos (↑(lo t) * (π / ↑PS)) - cos (↑(lo t + wd t) * (π / ↑PS))) ≤ ↑(wt t)
    have h2 := top (J - 1 - t) t (by omega)
    --> h2 : lo t + wd t ≤ 3 * PS
    rw [← Nat.cast_le (α := ℝ)] at h1 h2
    --> h1 : ↑(2 * PS) ≤ ↑(lo t);  h2 : ↑(lo t + wd t) ≤ ↑(3 * PS)
    rw [← du] at h3
    --> h3 : ↑WS * (cos (↑(lo t) * du) - cos (↑(lo t + wd t) * du)) ≤ ↑(wt t)
    push_cast at h1 h2 h3
    --> h1 : 2 * ↑PS ≤ ↑(lo t);  h2 : ↑(lo t) + ↑(wd t) ≤ 3 * ↑PS
    --> h3 : ↑WS * (cos (↑(lo t) * du) - cos ((↑(lo t) + ↑(wd t)) * du)) ≤ ↑(wt t)
    have : EqOn (fun θ => |sin θ|) sin (Ang (lo t) (wd t)) := fun θ hθ => abs_of_nonneg <| by
      --> θ : ℝ;  hθ : θ ∈ Ang (lo t) (wd t)  ⊢ 0 ≤ sin θ
      rw [← sin_sub_two_pi]; /-> ⊢ 0 ≤ sin (θ - 2 * π) -/ apply sin_nonneg_of_nonneg_of_le_pi <;> nlinarith [hθ.1, hθ.2, PS_du]
    simp only [Ang] at this ⊢
    --> this : EqOn (fun θ => |sin θ|) sin (Icc (↑(lo t) * du) (↑(lo t) * du + ↑(wd t) * du))
    --> ⊢ ∫⁻ (θ : ℝ) in Icc (↑(lo t) * du) (↑(lo t) * du + ↑(wd t) * du), ENNReal.ofReal |sin θ| ≤ ENNReal.ofReal (↑(wt t) / ↑WS)
    rw [← ofReal_integral_eq_lintegral_ofReal continuous_sin.abs.integrableOn_Icc (ae_of_all _ fun _ => abs_nonneg _), setIntegral_congr_fun measurableSet_Icc this,
      integral_Icc_eq_integral_Ioc, ← intervalIntegral.integral_of_le (le_add_of_nonneg_right (by positivity)), integral_sin, ← add_mul]
    --> ⊢ ENNReal.ofReal (cos (↑(lo t) * du) - cos ((↑(lo t) + ↑(wd t)) * du)) ≤ ENNReal.ofReal (↑(wt t) / ↑WS)
    exact ENNReal.ofReal_le_ofReal ((le_div_iff₀' (rpos WS)).2 h3)
  --> z : St;  x✝ : Ok z
  --> ⊢ ∃ t < T, ∃ θ ∈ (fun t => Ang (lo t) (wd t)) t, sin (z.1 - (ω + ε * θ)) = 0 ∧ Tau t (tau ε z)
  obtain ⟨k, hk, -⟩ := existsUnique_add_zsmul_mem_Ico pi_pos (ε * (z.1 - ω)) (2 * π)
  --> k : ℤ;  hk : ε * (z.1 - ω) + k • π ∈ Ico (2 * π) (2 * π + π)
  have par : sin (z.1 - (ω + ε * (ε * (z.1 - ω) + k • π))) = 0 := by
    rcases hε with h | h
    --> h : ε = 1
    exacts [sin_eq_zero_iff.2 ⟨-k, by simp [h]; ring⟩, sin_eq_zero_iff.2 ⟨k, by simp [h]; /-> h : ε = -1  ⊢ ↑k * π = z.1 - (ω + (-(↑k * π) + (z.1 - ω))) -/ ring⟩]
  generalize ε * (z.1 - ω) + k • π = θ at hk par
  --> θ : ℝ;  hk : θ ∈ Ico (2 * π) (2 * π + π);  par : sin (z.1 - (ω + ε * θ)) = 0
  have : ∀ k t, t + k + 1 = J → lo t * du ≤ θ → ∃ t < T, θ ∈ Ang (lo t) (wd t) := by
    intro k
    --> k : ℕ  ⊢ ∀ (t : ℕ), t + k + 1 = J → ↑(lo t) * du ≤ θ → ∃ t < T, θ ∈ Ang (lo t) (wd t)
    induction k with
    | zero =>
      --> k : ℤ  ⊢ ∀ (t : ℕ), t + 0 + 1 = J → ↑(lo t) * du ≤ θ → ∃ t < T, θ ∈ Ang (lo t) (wd t)
      refine fun t ht h => ⟨t, by omega, h, ?_⟩
      --> t : ℕ;  ht : t + 0 + 1 = J;  h : ↑(lo t) * du ≤ θ  ⊢ θ ≤ ↑(lo t) * du + ↑(wd t) * du
      rw [← add_mul, ← Nat.cast_add, (F.2.1.2 t (by omega)).2.2.1, if_neg (by omega)]; push_cast; /-> ⊢ θ ≤ 3 * ↑PS * du -/ linarith [hk.2, PS_du]
    | succ k ih =>
      --> ih : ∀ (t : ℕ), t + k + 1 = J → ↑(lo t) * du ≤ θ → ∃ t < T, θ ∈ Ang (lo t) (wd t)
      --> ⊢ ∀ (t : ℕ), t + (k + 1) + 1 = J → ↑(lo t) * du ≤ θ → ∃ t < T, θ ∈ Ang (lo t) (wd t)
      refine fun t ht h => (le_total θ (lo t * du + wd t * du)).elim (fun c => ⟨t, by omega, h, c⟩) fun c => ih (t + 1) (by omega) ?_
      --> t : ℕ;  ht : t + (k + 1) + 1 = J;  h : ↑(lo t) * du ≤ θ;  c : ↑(lo t) * du + ↑(wd t) * du ≤ θ
      --> ⊢ ↑(lo (t + 1)) * du ≤ θ
      rwa [← add_mul, ← Nat.cast_add, (F.2.1.2 t (by omega)).2.2.1, if_pos (by omega)] at c
  obtain ⟨t, ht, h⟩ := this (J - 1) 0 (by decide) (by rw [F.2.1.1]; push_cast; /-> ⊢ 2 * ↑PS * du ≤ θ -/ linarith [hk.1, PS_du])
  --> t : ℕ;  ht : t < T;  h : θ ∈ Ang (lo t) (wd t)
  exact ⟨t, ht, θ, h, par, trivial⟩

end Numerics
end

/-! # One step of the transfer operator -/
noncomputable section
namespace Numerics
open Real Sticks Finset
open scoped ENNReal

/-- Three consecutive wires in a frame: `y` meets `x` at `Q`, and runs a distance `e` from there in the direction `v`. -/
def Fr (w x y : St) (Q v : ℝ × ℝ) (ja jb s l c a : ℕ) (e : ℝ) : Prop :=
  ∃ (P : ℝ × ℝ) (ω ε cv θ1 ℓ av θ2 : ℝ), Sign ε ∧ Q = P + ℓ • dir (ω + ε * θ1) ∧ v = dir (ω + ε * θ1 + ε * θ2) ∧
    At w P ω cv ∧ At x Q (ω + ε * θ1) av ∧ At y Q (ω + ε * θ1 + ε * θ2) e ∧
    In NA c cv ∧ θ1 ∈ Ang (lo ja) (wd ja) ∧ In N l ((-1) ^ s * ℓ) ∧ In NA a av ∧ θ2 ∈ Ang (lo jb) (wd jb) ∧ Tau jb (tau ε y)

lemma sign_succ (s : ℕ) (x : ℝ) : (-1) ^ ((s + 1) % 2) * -x = (-1) ^ s * x := by rw [← neg_one_pow_eq_pow_mod_two]; /-> ⊢ (-1) ^ (s + 1) * -x = (-1) ^ s * x -/ ring
lemma Fr.flip {w x y : St} {Q v : ℝ × ℝ} {ja jb s l c a : ℕ} {e : ℝ} (h : Fr w x y Q v ja jb s l c a e) (hc : c < NA) (ha : a < NA) :
    Fr w x y Q (-v) ja jb ((s + 1) % 2) l (NA - 1 - c) (NA - 1 - a) (1 - e) := by
  obtain ⟨P, ω, ε, cv, θ1, ℓ, av, θ2, hε, hQ, hv, hw, hx, hy, i1, i2, i3, i4, i5, i6⟩ := h
  --> P : ℝ × ℝ;  ω ε cv θ1 ℓ av θ2 : ℝ;  hε : Sign ε;  hQ : Q = P + ℓ • dir (ω + ε * θ1)
  --> hv : v = dir (ω + ε * θ1 + ε * θ2);  hw : At w P ω cv;  hx : At x Q (ω + ε * θ1) av
  --> hy : At y Q (ω + ε * θ1 + ε * θ2) e;  i1 : In NA c cv;  i2 : θ1 ∈ Ang (lo ja) (wd ja)
  --> i3 : In N l ((-1) ^ s * ℓ);  i4 : In NA a av;  i5 : θ2 ∈ Ang (lo jb) (wd jb);  i6 : Tau jb (tau ε y)
  have d0 : dir (ω + ε * π) = -dir ω := dir_odd hε 0 (by simp)
  have d1 : dir (ω + ε * π + ε * θ1) = -dir (ω + ε * θ1) := dir_odd hε 0 (by push_cast; /-> ⊢ ω + ε * π + ε * θ1 = ω + ε * θ1 + ε * ((2 * 0 + 1) * π) -/ ring)
  have d2 : dir (ω + ε * π + ε * θ1 + ε * θ2) = -dir (ω + ε * θ1 + ε * θ2) := dir_odd hε 0 (by push_cast; /-> ⊢ ω + ε * π + ε * θ1 + ε * θ2 = ω + ε * θ1 + ε * θ2 + ε * ((2 * 0 + 1) * π) -/ ring)
  exact ⟨P, ω + ε * π, ε, _, θ1, -ℓ, _, θ2, hε, by rw [d1, neg_smul_neg, hQ], by rw [d2, hv], hw.flip d0, hx.flip d1, hy.flip d2,
    i1.rev hc, i2, by rwa [sign_succ], i4.rev ha, i5, i6⟩

lemma mirror_div {n i : ℕ} (s : ℕ) (h : i < n) (r m : ℕ) (e : n = r * m := by decide) (hr : 0 < r := by decide) : mirror s n i / r = mirror s m (i / r) := by
  unfold mirror; split_ifs
  --> h✝ : s = 0  ⊢ i / r = i / r
  · rfl
  --> h✝ : ¬s = 0  ⊢ (n - 1 - i) / r = m - 1 - i / r
  obtain ⟨k, rfl⟩ := Nat.exists_eq_add_of_lt (div_lt h r m e)
  --> k : ℕ;  e : n = r * (i / r + k + 1)  ⊢ (n - 1 - i) / r = i / r + k + 1 - 1 - i / r
  have h1 := Nat.div_add_mod i r
  --> h1 : r * (i / r) + i % r = i
  have h2 := Nat.mod_lt i hr
  --> h2 : i % r < r
  rw [mul_add, mul_add, mul_comm r k] at e
  --> e : n = r * (i / r) + k * r + r * 1
  rw [show n - 1 - i = k * r + (r - 1 - i % r) by omega, dv (by omega)]; /-> ⊢ k = i / r + k + 1 - 1 - i / r -/ simp

lemma mix_le (a : ℕ) {x y x' y' : ℕ} (h : x ≤ x') (h' : y ≤ y') : mix a x y ≤ mix a x' y' := by unfold mix; /-> ⊢ (1024 - dip a) * ((2 * RK - (2 * (a % RK) + 1)) * x + (2 * (a % RK) + 1) * y) ≤ (1024 - dip a) * ((2 * RK - (2 * (a % RK) + 1)) * x' + (2 * (a % RK) + 1) * y') -/ gcongr
lemma mix_add (a x y x' y' : ℕ) : mix a (x + x') (y + y') = mix a x y + mix a x' y' := by unfold mix; /-> ⊢ (1024 - dip a) * ((2 * RK - (2 * (a % RK) + 1)) * (x + x') + (2 * (a % RK) + 1) * (y + y')) = (1024 - dip a) * ((2 * RK - (2 * (a % RK) + 1)) * x + (2 * (a % RK) + 1) * y) + (1024 - dip a) * ((2 * RK - (2 * (a % RK) + 1)) * x' + (2 * (a % RK) + 1) * y') -/ ring
lemma mix_mul (a c x y : ℕ) : mix a (c * x) (c * y) = c * mix a x y := by unfold mix; /-> ⊢ (1024 - dip a) * ((2 * RK - (2 * (a % RK) + 1)) * (c * x) + (2 * (a % RK) + 1) * (c * y)) = c * ((1024 - dip a) * ((2 * RK - (2 * (a % RK) + 1)) * x + (2 * (a % RK) + 1) * y)) -/ ring
lemma dip_le (a : ℕ) {x b : ℕ} (h : x ≤ 2 * RK * b) : (1024 - dip a) * x ≤ LS * b :=
  (Nat.mul_le_mul (Nat.sub_le _ _) h).trans_eq (by rw [← mul_assoc, show 1024 * (2 * RK) = LS by decide])
lemma mix_same (a x : ℕ) : mix a x x ≤ LS * x := by
  have := Nat.mod_lt a (by decide : 0 < RK)
  --> this : a % RK < RK
  rw [mix, ← add_mul, Nat.sub_add_cancel (by omega)]; /-> ⊢ (1024 - dip a) * (2 * RK * x) ≤ LS * x -/ exact dip_le a le_rfl
lemma mix_sum (a : ℕ) (s : Finset ℕ) (f g : ℕ → ℕ) : mix a (∑ i ∈ s, f i) (∑ i ∈ s, g i) = ∑ i ∈ s, mix a (f i) (g i) := by
  simp only [mix, mul_add, mul_sum, sum_add_distrib]
lemma mix_fit {a b : ℕ} (B : ℕ → ℕ) (h1 : B ((a / RA + 1) / 2) ≤ b) (h2 : B (a / RA / 2) + B (a / RA / 2 + 1) ≤ 2 * b) :
    mix a (B (a / RK)) (B (a / RK + 1)) ≤ LS * b := by
  rw [mix]; apply dip_le
  --> ⊢ (2 * RK - (2 * (a % RK) + 1)) * B (a / RK) + (2 * (a % RK) + 1) * B (a / RK + 1) ≤ 2 * RK * b
  rw [show RK = RA * 2 by decide, ← Nat.div_div_eq_div_mul, Nat.mod_mul]
  --> ⊢ (2 * (RA * 2) - (2 * (a % RA + RA * (a / RA % 2)) + 1)) * B (a / RA / 2) + (2 * (a % RA + RA * (a / RA % 2)) + 1) * B (a / RA / 2 + 1) ≤ 2 * (RA * 2) * b
  have hm := Nat.mod_lt a (by decide : 0 < RA)
  --> hm : a % RA < RA
  generalize a / RA = k, a % RA = m at *
  --> k m : ℕ;  h1 : B ((k + 1) / 2) ≤ b;  h2 : B (k / 2) + B (k / 2 + 1) ≤ 2 * b;  hm : m < RA
  --> ⊢ (2 * (RA * 2) - (2 * (m + RA * (k % 2)) + 1)) * B (k / 2) + (2 * (m + RA * (k % 2)) + 1) * B (k / 2 + 1) ≤ 2 * (RA * 2) * b
  obtain ⟨n, hn⟩ := Nat.exists_eq_add_of_lt hm
  --> n : ℕ;  hn : RA = m + n + 1
  rcases Nat.mod_two_eq_zero_or_one k with h | h <;> rw [h, hn]
  --> h : k % 2 = 0
  --> ⊢ (2 * ((m + n + 1) * 2) - (2 * (m + (m + n + 1) * 0) + 1)) * B (k / 2) + (2 * (m + (m + n + 1) * 0) + 1) * B (k / 2 + 1) ≤ 2 * ((m + n + 1) * 2) * b
  · rw [show (k + 1) / 2 = k / 2 by omega] at h1
    --> h1 : B (k / 2) ≤ b
    rw [show 2 * ((m + n + 1) * 2) - (2 * (m + (m + n + 1) * 0) + 1) = 2 * m + 1 + (4 * n + 2) by omega]
    --> ⊢ (2 * m + 1 + (4 * n + 2)) * B (k / 2) + … ≤ 2 * ((m + n + 1) * 2) * b
    linarith [Nat.mul_le_mul_left (2 * m + 1) h2, Nat.mul_le_mul_left (4 * n + 2) h1]
  --> h : k % 2 = 1
  --> ⊢ (2 * ((m + n + 1) * 2) - (2 * (m + (m + n + 1) * 1) + 1)) * B (k / 2) + (2 * (m + (m + n + 1) * 1) + 1) * B (k / 2 + 1) ≤ 2 * ((m + n + 1) * 2) * b
  · rw [show (k + 1) / 2 = k / 2 + 1 by omega] at h1
    --> h1 : B (k / 2 + 1) ≤ b
    rw [show 2 * ((m + n + 1) * 2) - (2 * (m + (m + n + 1) * 1) + 1) = 2 * n + 1 by omega]
    --> ⊢ (2 * n + 1) * B (k / 2) + (2 * (m + (m + n + 1) * 1) + 1) * B (k / 2 + 1) ≤ 2 * ((m + n + 1) * 2) * b
    linarith [Nat.mul_le_mul_left (2 * n + 1) h2, Nat.mul_le_mul_left (4 * m + 2) h1]
lemma knot_lt {a l : ℕ} (h : a ≤ (N - 1 - l) / QA) : a / RK < knots (l / RB) :=
  Nat.lt_succ_of_le (Nat.div_le_div_right (h.trans (Nat.div_le_div_right (Nat.sub_le_sub_left (Nat.div_mul_le_self _ _) _))))

lemma cover (n1 n2 n3 : ℕ) (A : Set St) (C : ℕ → ℕ → ℕ → Set St) (f : St → ℝ≥0∞) (g : ℕ → ℕ → ℕ → ℝ≥0∞) (hC : ∀ i < n1, ∀ p < n2, ∀ q < n3, MeasurableSet (C i p q))
    (hA : MeasurableSet A) (h : ∀ z ∈ A, ∀ r < f z, ∃ i < n1, ∃ p < n2, ∃ q < n3, z ∈ C i p q ∧ r < g i p q) :
    ∫⁻ z in A, f z ≤ ∑ i ∈ range n1, ∑ p ∈ range n2, ∑ q ∈ range n3, g i p q * volume (C i p q) := by
  have hC' : ∀ i ∈ range n1 ×ˢ range n2 ×ˢ range n3, MeasurableSet (C i.1 i.2.1 i.2.2) := fun i hi => by
    --> i : ℕ × ℕ × ℕ;  hi : i ∈ range n1 ×ˢ range n2 ×ˢ range n3  ⊢ MeasurableSet (C i.1 i.2.1 i.2.2)
    simp only [mem_product, mem_range] at hi; /-> hi : i.1 < n1 ∧ i.2.1 < n2 ∧ i.2.2 < n3 -/ exact hC _ hi.1 _ hi.2.1 _ hi.2.2
  refine ((setLIntegral_mono' (g := fun z => ∑ i ∈ range n1 ×ˢ range n2 ×ˢ range n3, (C i.1 i.2.1 i.2.2).indicator (fun _ => g i.1 i.2.1 i.2.2) z) hA
    fun z hz => le_of_forall_lt fun r hr => ?_).trans (setLIntegral_le_lintegral _ _)).trans_eq ?_
  --> z : St;  hz : z ∈ A;  r : ℝ≥0∞;  hr : r < f z
  --> ⊢ r < ∑ i ∈ range n1 ×ˢ range n2 ×ˢ range n3, (C i.1 i.2.1 i.2.2).indicator (fun x => g i.1 i.2.1 i.2.2) z
  · obtain ⟨i, hi, p, hp, q, hq, h1, h2⟩ := h z hz r hr
    --> i : ℕ;  hi : i < n1;  p : ℕ;  hp : p < n2;  q : ℕ;  hq : q < n3;  h1 : z ∈ C i p q;  h2 : r < g i p q
    exact lt_of_lt_of_le (by simpa [h1]) (single_le_sum (a := (i, p, q)) (fun _ _ => bot_le) (by simp [hi, hp, hq]))
  --> ⊢ ∫⁻ (x : St), ∑ i ∈ range n1 ×ˢ range n2 ×ˢ range n3, (C i.1 i.2.1 i.2.2).indicator (fun x => g i.1 i.2.1 i.2.2) x ∂volume = …
  · rw [lintegral_finsetSum _ fun i hi => measurable_const.indicator (hC' i hi), sum_congr rfl fun i hi => lintegral_indicator_const (hC' i hi) _]
    --> ⊢ ∑ i ∈ range n1 ×ˢ range n2 ×ˢ range n3, g i.1 i.2.1 i.2.2 * volume (C i.1 i.2.1 i.2.2) = …
    simp only [sum_product]

variable (F : Facts)
include F

lemma ang_rev {j : ℕ} {θ : ℝ} (hj : j < J) (h : θ ∈ Ang (lo j) (wd j)) : 5 * π - θ ∈ Ang (lo (J - 1 - j)) (wd (J - 1 - j)) := by
  obtain ⟨e1, e2⟩ := (types F hj).2.2.2.2.2
  --> e1 : wd (J - 1 - j) = wd j;  e2 : lo (J - 1 - j) + lo j + wd j = 5 * PS
  have := congrArg (fun n : ℕ => n * du) e2
  --> this : ↑(lo (J - 1 - j) + lo j + wd j) * du = ↑(5 * PS) * du
  push_cast at this
  --> this : (↑(lo (J - 1 - j)) + ↑(lo j) + ↑(wd j)) * du = 5 * ↑PS * du
  rw [e1]; /-> ⊢ 5 * π - θ ∈ Ang (lo (J - 1 - j)) (wd j) -/ constructor <;> linarith [h.1, h.2, PS_du]

lemma Fr.near {w x y : St} {Q v : ℝ × ℝ} {ja jb s l c a : ℕ} {e : ℝ} (h : Fr w x y Q v ja jb s l c a e) (hja : ja < J) (hjb : jb < J) (ha : a < NA) (hs : s < 2) (j : ℕ) :
    Fr w x y Q v (mirror (far j) J ja) (mirror (far j) J jb) ((s + far j) % 2) l c (mirror (far j) NA a) e := by
  unfold far; split_ifs
  --> h✝ : j < JH  ⊢ Fr w x y Q v (mirror 0 J ja) (mirror 0 J jb) ((s + 0) % 2) l c (mirror 0 NA a) e
  · simpa [mirror, Nat.mod_eq_of_lt hs] using h
  --> h✝ : ¬j < JH  ⊢ Fr w x y Q v (mirror 1 J ja) (mirror 1 J jb) ((s + 1) % 2) l c (mirror 1 NA a) e
  obtain ⟨P, ω, ε, cv, θ1, ℓ, av, θ2, hε, hQ, hv, hw, hx, hy, i1, i2, i3, i4, i5, i6⟩ := h
  --> P : ℝ × ℝ;  ω ε cv θ1 ℓ av θ2 : ℝ;  hε : Sign ε;  hQ : Q = P + ℓ • dir (ω + ε * θ1)
  --> hv : v = dir (ω + ε * θ1 + ε * θ2);  hw : At w P ω cv;  hx : At x Q (ω + ε * θ1) av
  --> hy : At y Q (ω + ε * θ1 + ε * θ2) e;  i1 : In NA c cv;  i2 : θ1 ∈ Ang (lo ja) (wd ja)
  --> i3 : In N l ((-1) ^ s * ℓ);  i4 : In NA a av;  i5 : θ2 ∈ Ang (lo jb) (wd jb);  i6 : Tau jb (tau ε y)
  have d1 : dir (ω + -ε * (5 * π - θ1)) = -dir (ω + ε * θ1) := dir_odd hε (-3) (by push_cast; /-> ⊢ ω + -ε * (5 * π - θ1) = ω + ε * θ1 + ε * ((2 * -3 + 1) * π) -/ ring)
  have d2 : dir (ω + -ε * (5 * π - θ1) + -ε * (5 * π - θ2)) = dir (ω + ε * θ1 + ε * θ2) := dir_even hε (-5) (by push_cast; /-> ⊢ ω + -ε * (5 * π - θ1) + -ε * (5 * π - θ2) = ω + ε * θ1 + ε * θ2 + ε * (2 * -5 * π) -/ ring)
  exact ⟨P, ω, -ε, _, _, -ℓ, _, _, hε.neg, by rw [d1, neg_smul_neg, hQ], by rw [d2, hv], hw, hx.flip d1, hy.turn d2,
    i1, ang_rev F hja i2, by rwa [sign_succ], i4.rev ha, ang_rev F hjb i5, by rw [tau, neg_mul]; /-> ⊢ Tau (mirror 1 J jb) (-(ε * (y.1 - spread * π / 2))) -/ exact i6.neg hjb⟩

lemma exB (j x : ℕ) : ∃ B, j < JH → x < NB → Spec F j x B := by
  by_cases h : j < JH ∧ x < NB
  --> h : j < JH ∧ x < NB
  · exact (task_spec F h.1 h.2).imp fun _ h _ _ => h
  --> h : ¬(j < JH ∧ x < NB)
  · exact ⟨0, fun a b => absurd ⟨a, b⟩ h⟩
def Bk (j x : ℕ) : ℕ → ℕ → ℕ → ℕ → ℕ := (exB F j x).choose
lemma spec {j x : ℕ} (hj : j < JH) (hx : x < NB) : Spec F j x (Bk F j x) := (exB F j x).choose_spec hj hx
/-- The value of a triple at the knot `k`, before and after the discount for merged parents. -/
def Wk (j a l t e k : ℕ) : ℕ := V ((k * J + (nxt j + t)) * N + e) - interp (Bk F j (l / RB) t (a / RC) k) e
def Gk (j a l t e k : ℕ) : ℕ := Gt (level F j (nxt j + t) a l e * WM + Wk F j a l t e k)
omit F in
def lin (a : ℕ) (f : ℕ → ℕ) : ℕ := mix a (f (a / RK)) (f (a / RK + 1))
omit F in
def Rep (w x y : St) (j a l t e b : ℕ) : Prop :=
  j < JH ∧ a < NA ∧ l < N ∧ t < T ∧ e < N ∧ b ≤ (N - 1 - l) / QA ∧ ∃ Q v ev, Fr w x y Q v j (nxt j + t) 0 l a b ev ∧ In N e ev
def G (w x y : St) : ℕ := sInf {g | ∃ j a l t e b, Rep w x y j a l t e b ∧ g = lin b (Gk F j a l t e)}

def free (ja jb s x c a l b : ℕ) : ℕ :=
  ∑ t ∈ range T, ∑ e ∈ range N, wt (nxt jb + t) * if Hit jb a l t e ∨ Blk ja jb s x c (l / RB) t (e / 4) then 0 else lin b (Gk F jb a l t e)
def freeArm (ja jb s x c a m : ℕ) : ℕ := ∑ l ∈ range m, free F ja jb s x c a l ((m - 1 - l) / QA)

lemma free_le {jb a l b : ℕ} (ja s x c : ℕ) (hj : jb < JH) (ha : a < NA) (hl : l < N) (hb : b ≤ (N - 1 - l) / QA) :
    free F ja jb s x c a l b + 4 * HM * ∑ i ∈ range 3, omix (l / RB) i b * Rs ja jb s x c (a / RA) (l / RB) i ≤ UD * lin b fun k => U jb a k l := by
  have one : ∀ k ≤ knots (l / RB), (∑ t ∈ range T, ∑ e ∈ range N, wt (nxt jb + t) * if Hit jb a l t e ∨ Blk ja jb s x c (l / RB) t (e / 4) then 0 else Gk F jb a l t e k) +
      4 * HM * ∑ i ∈ range 3, Rs ja jb s x c (a / RA) (l / RB) i * om ((l / RB * K + k) * 3 + i) ≤ UD * U jb a k l := by
    intro k hk
    --> k : ℕ;  hk : k ≤ knots (l / RB)
    have h := (spec F hj (div_lt hl RB NB)).row k hk a ha (l % RB) (Nat.mod_lt _ (by decide))
    --> h : ∑ t ∈ range T, ∑ e ∈ range N, max (wt (nxt jb + t) * if Hit jb a (l / RB * RB + l % RB) t e then 0 else Gt (level F jb (nxt jb + t) a (l / RB * RB + l % RB) e * WM + (V ((k * J + (nxt jb + t)) * N + e) - interp (Bk F jb (l / RB) t (a / RC) k) e))) (HM * dot (l / RB) k (H jb (l / RB) (a / RA) t (e / 4))) ≤ UD * U jb a k (l / RB * RB + l % RB)
    rw [Nat.div_add_mod'] at h
    --> h : ∑ t ∈ range T, ∑ e ∈ range N, max (wt (nxt jb + t) * if Hit jb a l t e then 0 else Gt (level F jb (nxt jb + t) a l e * WM + …)) … ≤ UD * U jb a k l
    have : 4 * HM * ∑ i ∈ range 3, Rs ja jb s x c (a / RA) (l / RB) i * om ((l / RB * K + k) * 3 + i) =
        ∑ t ∈ range T, ∑ e ∈ range N, if Blk ja jb s x c (l / RB) t (e / 4) then HM * dot (l / RB) k (H jb (l / RB) (a / RA) t (e / 4)) else 0 := by
      simp only [Rs, sum_mul]
      --> ⊢ 4 * HM * ∑ i ∈ range 3, ∑ x_1 ∈ range T, ∑ i_1 ∈ range NE, (if Blk ja jb s x c (l / RB) x_1 i_1 then lane i (H jb (l / RB) (a / RA) x_1 i_1) else 0) * om ((l / RB * K + k) * 3 + i) = …
      rw [sum_comm, mul_sum]
      --> ⊢ ∑ i ∈ range T, 4 * HM * ∑ x_1 ∈ range 3, ∑ i_1 ∈ range NE, (if Blk ja jb s x c (l / RB) i i_1 then lane x_1 (H jb (l / RB) (a / RA) i i_1) else 0) * om ((l / RB * K + k) * 3 + x_1) = …
      refine sum_congr rfl fun t _ => ?_
      --> t : ℕ;  x✝ : t ∈ range T
      --> ⊢ 4 * HM * ∑ x_1 ∈ range 3, ∑ i ∈ range NE, (if Blk ja jb s x c (l / RB) t i then lane x_1 (H jb (l / RB) (a / RA) t i) else 0) * om ((l / RB * K + k) * 3 + x_1) = …
      rw [sum_comm, mul_sum, show range N = range (NE * 4) from rfl, sum_blocks]
      --> ⊢ ∑ i ∈ range NE, 4 * HM * ∑ x_1 ∈ range 3, … = ∑ l_1 ∈ range NE, ∑ x_1 ∈ range 4, if Blk ja jb s x c (l / RB) t ((l_1 * 4 + x_1) / 4) then HM * dot (l / RB) k (H jb (l / RB) (a / RA) t ((l_1 * 4 + x_1) / 4)) else 0
      refine sum_congr rfl fun e _ => ?_
      --> e : ℕ;  x✝ : e ∈ range NE
      --> ⊢ 4 * HM * ∑ x_1 ∈ range 3, (if Blk ja jb s x c (l / RB) t e then lane x_1 (H jb (l / RB) (a / RA) t e) else 0) * om ((l / RB * K + k) * 3 + x_1) = ∑ x_1 ∈ range 4, if Blk ja jb s x c (l / RB) t ((e * 4 + x_1) / 4) then HM * dot (l / RB) k (H jb (l / RB) (a / RA) t ((e * 4 + x_1) / 4)) else 0
      rw [sum_congr (s₁ := range 4) rfl fun q hq => by rw [dv (mem_range.1 hq)]]
      --> ⊢ … = ∑ q ∈ range 4, if Blk ja jb s x c (l / RB) t e then HM * dot (l / RB) k (H jb (l / RB) (a / RA) t e) else 0
      by_cases h : Blk ja jb s x c (l / RB) t e
      --> h : Blk ja jb s x c (l / RB) t e
      · simp only [if_pos h, sum_range_succ, range_zero, sum_empty, dot, lane, if_true, if_false, one_ne_zero, Nat.reduceEqDiff, add_zero]; ring
      --> h : ¬Blk ja jb s x c (l / RB) t e
      · simp only [if_neg h, zero_mul, sum_const_zero, mul_zero]
    rw [this]; simp only [← sum_add_distrib]
    --> ⊢ ∑ x_1 ∈ range T, ∑ x_2 ∈ range N, ((wt (nxt jb + x_1) * if Hit jb a l x_1 x_2 ∨ Blk ja jb s x c (l / RB) x_1 (x_2 / 4) then 0 else Gk F jb a l x_1 x_2 k) + if Blk ja jb s x c (l / RB) x_1 (x_2 / 4) then HM * dot (l / RB) k (H jb (l / RB) (a / RA) x_1 (x_2 / 4)) else 0) ≤ UD * U jb a k l
    have : ∀ (p q : Prop) [Decidable p] [Decidable q] (w g h : ℕ), (w * if p ∨ q then 0 else g) + (if q then h else 0) ≤ max (w * if p then 0 else g) h := by
      intro p q _ _ w g h; /-> p q : Prop;  w g h : ℕ -/ by_cases hp : p <;> by_cases hq : q <;> simp [hp, hq]
    exact le_trans (sum_le_sum fun t _ => sum_le_sum fun e _ => this _ _ _ _ _) h
  have h := mix_le b (one _ (knot_lt hb).le) (one (b / RK + 1) (knot_lt hb))
  have : ∀ (p : Prop) [Decidable p] (x y : ℕ), mix b (if p then 0 else x) (if p then 0 else y) = if p then 0 else mix b x y := by
    intro p _ x y; /-> one : ∀ k ≤ knots (l / RB), (∑ t ∈ range T, ∑ e ∈ range N, wt (nxt jb + t) * if Hit jb a l t e ∨ Blk ja jb s x✝ c (l / RB) t (e / 4) then 0 else Gk F jb a l t e k) + 4 * HM * ∑ i ∈ range 3, Rs ja jb s x✝ c (a / RA) (l / RB) i * om ((l / RB * K + k) * 3 + i) ≤ UD * U jb a k l;  p : Prop;  y : ℕ -/ split_ifs <;> simp [mix]
  simp only [mix_add, mix_mul, mix_sum, this] at h
  --> h : (∑ x_1 ∈ range T, ∑ x_2 ∈ range N, wt (nxt jb + x_1) * if Hit jb a l x_1 x_2 ∨ Blk ja jb s x c (l / RB) x_1 (x_2 / 4) then 0 else mix b (Gk F jb a l x_1 x_2 (b / RK)) (Gk F jb a l x_1 x_2 (b / RK + 1))) + 4 * HM * ∑ x_1 ∈ range 3, Rs ja jb s x c (a / RA) (l / RB) x_1 * mix b (om ((l / RB * K + b / RK) * 3 + x_1)) (om ((l / RB * K + (b / RK + 1)) * 3 + x_1)) ≤ UD * mix b (U jb a (b / RK) l) (U jb a (b / RK + 1) l)
  simp only [mul_comm (omix _ _ _)]
  --> ⊢ free F ja jb s x c a l b + 4 * HM * ∑ x_1 ∈ range 3, Rs ja jb s x c (a / RA) (l / RB) x_1 * omix (l / RB) x_1 b ≤ UD * lin b fun k => U jb a k l
  exact h

lemma freeArm_le {jb a n q : ℕ} (ja s x c : ℕ) (hj : jb < JH) (ha : a < NA) (hn : n < NB) (hq : q ≤ RB) :
    freeArm F ja jb s x c a (n * RB + q) + 4 * HM * (LS * ((RB - q) * rebate ja jb s x c (a / RA) n + q * rebate ja jb s x c (a / RA) (n + 1))) ≤ UD * arm jb a (n * RB + q) := by
  have hm : n * RB + q ≤ NB * RB := by nlinarith
  have sh := F.2.2.2.2.2.2.2.2.2.2.2.2.2.2.1 n hn q (Nat.lt_succ_of_le hq)
  --> sh : ∀ l < NB, ∀ i < 3, LS * ((RB - q) * share n l i + q * share (n + 1) l i) ≤ ∑ x ∈ range RB, if l * RB + x < n * RB + q then omix l i ((n * RB + q - 1 - (l * RB + x)) / QA) else 0
  generalize n * RB + q = m at *
  --> m : ℕ;  hm : m ≤ NB * RB
  --> sh : ∀ l < NB, ∀ i < 3, … ≤ ∑ x ∈ range RB, if l * RB + x < m then omix l i ((m - 1 - (l * RB + x)) / QA) else 0
  --> ⊢ freeArm F ja jb s x c a m + … ≤ UD * arm jb a m
  have eN : NB * RB = N := by decide
  have h := sum_le_sum fun l (hl : l ∈ range m) => free_le F (l := l) (b := (m - 1 - l) / QA) ja s x c hj ha (by rw [mem_range] at hl; omega) (Nat.div_le_div_right (by omega))
  --> h : ∑ i ∈ range m, (free F ja jb s x c a i ((m - 1 - i) / QA) + 4 * HM * ∑ i_1 ∈ range 3, omix (i / RB) i_1 ((m - 1 - i) / QA) * Rs ja jb s x c (a / RA) (i / RB) i_1) ≤ ∑ i ∈ range m, UD * lin ((m - 1 - i) / QA) fun k => U jb a k i
  rw [sum_add_distrib, ← mul_sum, ← mul_sum] at h
  --> h : ∑ x_1 ∈ range m, free F ja jb s x c a x_1 ((m - 1 - x_1) / QA) + 4 * HM * ∑ i ∈ range m, … ≤ UD * ∑ i ∈ range m, …
  refine le_trans (Nat.add_le_add_left (Nat.mul_le_mul_left _ ?_) _) h
  --> ⊢ LS * … ≤ ∑ i ∈ range m, ∑ i_1 ∈ range 3, omix (i / RB) i_1 ((m - 1 - i) / QA) * Rs ja jb s x c (a / RA) (i / RB) i_1
  rw [show range m = {l ∈ range (NB * RB) | l < m} by ext; simp; omega, sum_filter, sum_blocks]
  --> ⊢ … ≤ ∑ l ∈ range NB, ∑ x_1 ∈ range RB, if l * RB + x_1 < m then ∑ i ∈ range 3, omix ((l * RB + x_1) / RB) i ((m - 1 - (l * RB + x_1)) / QA) * Rs ja jb s x c (a / RA) ((l * RB + x_1) / RB) i else 0
  simp only [rebate, mul_sum, ← sum_add_distrib]
  --> ⊢ ∑ x_1 ∈ range NB, ∑ i ∈ range 3, LS * ((RB - q) * (share n x_1 i * Rs ja jb s x c (a / RA) x_1 i) + q * (share (n + 1) x_1 i * Rs ja jb s x c (a / RA) x_1 i)) ≤ …
  refine sum_le_sum fun l hl => ?_
  --> l : ℕ;  hl : l ∈ range NB
  --> ⊢ ∑ i ∈ range 3, LS * ((RB - q) * (share n l i * Rs ja jb s x c (a / RA) l i) + q * (share (n + 1) l i * Rs ja jb s x c (a / RA) l i)) ≤ …
  refine le_trans (sum_le_sum fun i hi => le_of_eq_of_le (by ring) (Nat.mul_le_mul_right (Rs ja jb s x c (a / RA) l i) (sh l (mem_range.1 hl) i (mem_range.1 hi)))) ?_
  --> ⊢ ∑ i ∈ range 3, (∑ x ∈ range RB, if l * RB + x < m then omix l i ((m - 1 - (l * RB + x)) / QA) else 0) * Rs ja jb s x c (a / RA) l i ≤ …
  simp only [sum_mul]
  --> ⊢ ∑ x_1 ∈ range 3, ∑ i ∈ range RB, (if l * RB + i < m then omix l x_1 ((m - 1 - (l * RB + i)) / QA) else 0) * Rs ja jb s x c (a / RA) l x_1 ≤ …
  rw [sum_comm]
  --> ⊢ ∑ y ∈ range RB, ∑ x_1 ∈ range 3, (if l * RB + y < m then omix l x_1 ((m - 1 - (l * RB + y)) / QA) else 0) * Rs ja jb s x c (a / RA) l x_1 ≤ …
  refine sum_le_sum fun y hy => ?_
  --> y : ℕ;  hy : y ∈ range RB
  --> ⊢ … ≤ if l * RB + y < m then ∑ i ∈ range 3, omix ((l * RB + y) / RB) i ((m - 1 - (l * RB + y)) / QA) * Rs ja jb s x c (a / RA) ((l * RB + y) / RB) i else 0
  rw [dv (mem_range.1 hy)]
  --> ⊢ … ≤ if l * RB + y < m then ∑ i ∈ range 3, omix l i ((m - 1 - (l * RB + y)) / QA) * Rs ja jb s x c (a / RA) l i else 0
  split_ifs <;> simp

def armOf (j j2 s x c a m : ℕ) : ℕ :=
  freeArm F (mirror (far j2) J j) (mirror (far j2) J j2) ((s + far j2) % 2) x (mirror s NA c / RC) (mirror (far j2) NA (mirror s NA a)) m

lemma node_lt {j a l t e b d : ℕ} (hj : j < JH) (ha : a < NA) (hl : l < N) (ht : t < T) (he : e < N) (hb : b ≤ (N - 1 - l) / QA) (hb' : b < NA) (hd : d < 2) :
    pre (mirror (far (nxt j + t)) J (nxt j + t)) (mirror (far (nxt j + t)) NA b / RC) (e / RB) * PM * LS +
      (armOf F j (nxt j + t) 0 (l / RB) a b (e + d) + armOf F j (nxt j + t) 1 (l / RB) a b (N - (e + d))) < VD * lin b (Wk F j a l t e) := by
  have hj2 := nxt_lt F (hj.trans (by decide)) ht
  --> hj2 : nxt j + t < J
  have hn := div_lt he RB NB
  --> hn : e / RB < NB
  have hq := Nat.mod_lt e (by decide : 0 < RB)
  --> hq : e % RB < RB
  have h0 := F.2.2.2.2.2.2.2.2.2.2.2.1 _ hj2 b hb' e he d hd
  --> h0 : need (mirror (far (nxt j + t)) J (nxt j + t)) (mirror (far (nxt j + t)) NA b) e (e + d) < ↑VD * ↑(value b (nxt j + t) e)
  have fit : ∀ n ≤ NB, 8 * BD * lin b (fun k => Bk F j (l / RB) t (a / RC) k n) ≤
      LS * (rebateArm j (nxt j + t) 0 (l / RB) (a / RC) (b / RA) n + rebateArm j (nxt j + t) 1 (l / RB) (a / RC) (b / RA) (NB - n)) := by
    intro n hn
    --> n : ℕ;  hn : n ≤ NB
    have k := knot_lt hb
    --> k : b / RK < knots (l / RB)
    rw [show RK = RA * 2 by decide, ← Nat.div_div_eq_div_mul] at k
    --> k : b / RA / 2 < knots (l / RB)
    obtain ⟨B, b1, b2, b3⟩ := (spec F hj (div_lt hl RB NB)).fit t ht n hn _ (div_lt ha RC NC) (b / RA) (by omega)
    --> B : ℕ;  b1 : Bk F j (l / RB) t (a / RC) ((b / RA + 1) / 2) n ≤ B
    --> b2 : Bk F j (l / RB) t (a / RC) (b / RA / 2) n + Bk F j (l / RB) t (a / RC) (b / RA / 2 + 1) n ≤ 2 * B
    --> b3 : 8 * (BD * B) ≤ rebateArm j (nxt j + t) 0 (l / RB) (a / RC) (b / RA) n + rebateArm j (nxt j + t) 1 (l / RB) (a / RC) (b / RA) (NB - n)
    exact (Nat.mul_le_mul_left _ (mix_fit (fun k => Bk F j (l / RB) t (a / RC) k n) b1 b2)).trans (le_of_eq_of_le (by ring) (Nat.mul_le_mul_left _ b3))
  have int : ∀ B : ℕ → ℕ, RB * interp B e ≤ (RB - (e % RB + d)) * B (e / RB) + (e % RB + d) * B (e / RB + 1) := fun B => by
    --> B : ℕ → ℕ  ⊢ RB * interp B e ≤ (RB - (e % RB + d)) * B (e / RB) + (e % RB + d) * B (e / RB + 1)
    refine (Nat.mul_div_le _ _).trans ?_
    --> ⊢ (RB - 1 - e % RB) * B (e / RB) + e % RB * B (e / RB + 1) + min (B (e / RB)) (B (e / RB + 1)) ≤ …
    rw [show RB - (e % RB + d) = RB - 1 - e % RB + (1 - d) by omega]
    --> ⊢ … ≤ (RB - 1 - e % RB + (1 - d)) * B (e / RB) + (e % RB + d) * B (e / RB + 1)
    interval_cases d <;> simp only [Nat.sub_zero, Nat.sub_self] <;> linarith [min_le_left (B (e / RB)) (B (e / RB + 1)), min_le_right (B (e / RB)) (B (e / RB + 1))]
  have h1 := mix_le b (int (Bk F j (l / RB) t (a / RC) (b / RK))) (int (Bk F j (l / RB) t (a / RC) (b / RK + 1)))
  --> h1 : mix b (RB * interp (Bk F j (l / RB) t (a / RC) (b / RK)) e) (RB * interp (Bk F j (l / RB) t (a / RC) (b / RK + 1)) e) ≤ mix b ((RB - (e % RB + d)) * Bk F j (l / RB) t (a / RC) (b / RK) (e / RB) + (e % RB + d) * Bk F j (l / RB) t (a / RC) (b / RK) (e / RB + 1)) ((RB - (e % RB + d)) * Bk F j (l / RB) t (a / RC) (b / RK + 1) (e / RB) + (e % RB + d) * Bk F j (l / RB) t (a / RC) (b / RK + 1) (e / RB + 1))
  rw [mix_add, mix_mul, mix_mul, mix_mul] at h1
  --> h1 : RB * mix b (interp … e) (interp … e) ≤ (RB - (e % RB + d)) * mix b (Bk F j (l / RB) t (a / RC) (b / RK) (e / RB)) (Bk F j (l / RB) t (a / RC) (b / RK + 1) (e / RB)) + (e % RB + d) * mix b (Bk F j (l / RB) t (a / RC) (b / RK) (e / RB + 1)) (Bk F j (l / RB) t (a / RC) (b / RK + 1) (e / RB + 1))
  have h2 : value b (nxt j + t) e ≤ lin b (Wk F j a l t e) + lin b fun k => interp (Bk F j (l / RB) t (a / RC) k) e :=
    (mix_le b le_tsub_add le_tsub_add).trans_eq (mix_add ..)
  generalize nxt j + t = j2 at *
  --> j2 : ℕ;  hj2 : j2 < J
  --> h0 : need (mirror (far j2) J j2) (mirror (far j2) NA b) e (e + d) < ↑VD * ↑(value b j2 e)
  --> fit : ∀ n ≤ NB, … ≤ LS * (rebateArm j j2 0 (l / RB) (a / RC) (b / RA) n + rebateArm j j2 1 (l / RB) (a / RC) (b / RA) (NB - n))
  --> h2 : value b j2 e ≤ lin b (Wk F j a l t e) + lin b fun k => interp (Bk F j (l / RB) t (a / RC) k) e
  --> ⊢ pre (mirror (far j2) J j2) (mirror (far j2) NA b / RC) (e / RB) * PM * LS + (armOf F j j2 0 (l / RB) a b (e + d) + armOf F j j2 1 (l / RB) a b (N - (e + d))) < VD * lin b (Wk F j a l t e)
  have mm : ∀ s < 2, mirror (far j2) NA (mirror s NA b) = mirror ((s + far j2) % 2) NA b := by
    intro s hs; unfold far; interval_cases s <;> split_ifs <;> simp [mirror]; /-> s : ℕ;  hs : 1 < 2;  h✝ : ¬j2 < JH  ⊢ NA - 1 - (NA - 1 - b) = b -/ omega
  have m1 : mirror (far j2) NA (mirror 1 NA b) = NA - 1 - mirror (far j2) NA b := by unfold far; /-> ⊢ mirror (if j2 < JH then 0 else 1) NA (mirror 1 NA b) = NA - 1 - mirror (if j2 < JH then 0 else 1) NA b -/ split_ifs <;> simp [mirror]
  have A := fun s (hs : s < 2) n q hn hq => freeArm_le F (n := n) (q := q) (mirror (far j2) J j) ((s + far j2) % 2) (l / RB) (mirror s NA a / RC) (near_lt hj2) (mirror_lt (far j2) (mirror_lt s hb')) hn hq
  have rb : ∀ s < 2, rebate (mirror (far j2) J j) (mirror (far j2) J j2) ((s + far j2) % 2) (l / RB) (mirror s NA a / RC) (mirror (far j2) NA (mirror s NA b) / RA) =
      rebateArm j j2 s (l / RB) (a / RC) (b / RA) := fun s hs => by rw [mm s hs, mirror_div _ ha RC NC, mirror_div _ hb' RA KA]; /-> s : ℕ;  hs : s < 2  ⊢ rebate (mirror (far j2) J j) (mirror (far j2) J j2) ((s + far j2) % 2) (l / RB) (mirror s NC (a / RC)) (mirror ((s + far j2) % 2) KA (b / RA)) = rebateArm j j2 s (l / RB) (a / RC) (b / RA) -/ rfl
  have a0 := A 0 (by decide) (e / RB) (e % RB + d) hn (by omega)
  have a1 := A 1 (by decide) (NB - (e / RB + 1)) (RB - (e % RB + d)) (Nat.sub_lt (by decide) (Nat.succ_pos _)) (Nat.sub_le _ _)
  have e0 : e / RB * RB + (e % RB + d) = e + d := by rw [← add_assoc, Nat.div_add_mod']
  have e1 : (NB - (e / RB + 1)) * RB + (RB - (e % RB + d)) = N - (e + d) := by
    have : (NB - (e / RB + 1) + (e / RB + 1)) * RB = N := by rw [Nat.sub_add_cancel hn]; /-> ⊢ NB * RB = N -/ decide
    rw [add_mul, add_mul] at this; /-> this : (NB - (e / RB + 1)) * RB + (e / RB * RB + 1 * RB) = N -/ omega
  rw [rb 0 (by decide), e0, ← armOf] at a0
  --> a0 : armOf F j j2 0 (l / RB) a b (e + d) + 4 * HM * (LS * ((RB - (e % RB + d)) * rebateArm j j2 0 (l / RB) (a / RC) (b / RA) (e / RB) + (e % RB + d) * rebateArm j j2 0 (l / RB) (a / RC) (b / RA) (e / RB + 1))) ≤ UD * arm (mirror (far j2) J j2) (mirror (far j2) NA (mirror 0 NA b)) (e + d)
  rw [rb 1 (by decide), e1, ← armOf, m1, Nat.sub_sub_self (by omega), show NB - (e / RB + 1) + 1 = NB - e / RB by omega] at a1
  --> a1 : armOf F j j2 1 (l / RB) a b (N - (e + d)) + 4 * HM * (LS * ((e % RB + d) * rebateArm j j2 1 (l / RB) (a / RC) (b / RA) (NB - (e / RB + 1)) + (RB - (e % RB + d)) * rebateArm j j2 1 (l / RB) (a / RC) (b / RA) (NB - e / RB))) ≤ UD * arm (mirror (far j2) J j2) (NA - 1 - mirror (far j2) NA b) (N - (e + d))
  rw [show mirror 0 NA b = b from rfl] at a0
  --> a0 : … ≤ UD * arm (mirror (far j2) J j2) (mirror (far j2) NA b) (e + d)
  have f0 := Nat.mul_le_mul_left (4 * HM * (RB - (e % RB + d))) (fit _ hn.le)
  --> f0 : 4 * HM * (RB - (e % RB + d)) * (8 * BD * lin b fun k => Bk F j (l / RB) t (a / RC) k (e / RB)) ≤ 4 * HM * (RB - (e % RB + d)) * (LS * (rebateArm j j2 0 (l / RB) (a / RC) (b / RA) (e / RB) + rebateArm j j2 1 (l / RB) (a / RC) (b / RA) (NB - e / RB)))
  have f1 := Nat.mul_le_mul_left (4 * HM * (e % RB + d)) (fit (e / RB + 1) hn)
  --> f1 : 4 * HM * (e % RB + d) * (8 * BD * lin b fun k => Bk F j (l / RB) t (a / RC) k (e / RB + 1)) ≤ 4 * HM * (e % RB + d) * (LS * (rebateArm j j2 0 (l / RB) (a / RC) (b / RA) (e / RB + 1) + rebateArm j j2 1 (l / RB) (a / RC) (b / RA) (NB - (e / RB + 1))))
  have h3 := Nat.mul_le_mul_left (4 * HM * (8 * BD)) h1
  --> h3 : 4 * HM * (8 * BD) * (RB * mix b (interp (Bk F j (l / RB) t (a / RC) (b / RK)) e) (interp (Bk F j (l / RB) t (a / RC) (b / RK + 1)) e)) ≤ 4 * HM * (8 * BD) * ((RB - (e % RB + d)) * mix b (Bk F j (l / RB) t (a / RC) (b / RK) (e / RB)) (Bk F j (l / RB) t (a / RC) (b / RK + 1) (e / RB)) + (e % RB + d) * mix b (Bk F j (l / RB) t (a / RC) (b / RK) (e / RB + 1)) (Bk F j (l / RB) t (a / RC) (b / RK + 1) (e / RB + 1)))
  have h4 := Nat.mul_le_mul_right (lin b fun k => interp (Bk F j (l / RB) t (a / RC) k) e) (by decide : VD ≤ 4 * HM * (8 * BD) * RB)
  --> h4 : (VD * lin b fun k => interp (Bk F j (l / RB) t (a / RC) k) e) ≤ 4 * HM * (8 * BD) * RB * lin b fun k => interp (Bk F j (l / RB) t (a / RC) k) e
  have h5 := Nat.mul_le_mul_left VD h2
  --> h5 : VD * value b j2 e ≤ VD * (lin b (Wk F j a l t e) + lin b fun k => interp (Bk F j (l / RB) t (a / RC) k) e)
  simp only [need, ← Nat.cast_mul, ← Nat.cast_add, Nat.cast_lt] at h0
  --> h0 : pre (mirror (far j2) J j2) (mirror (far j2) NA b / RC) (e / RB) * PM * LS + UD * (arm (mirror (far j2) J j2) (mirror (far j2) NA b) (e + d) + arm (mirror (far j2) J j2) (NA - 1 - mirror (far j2) NA b) (N - (e + d))) < VD * value b j2 e
  simp only [lin] at f0 f1 h4 h5 ⊢
  --> f0 : 4 * HM * (RB - (e % RB + d)) * (8 * BD * mix b (Bk F j (l / RB) t (a / RC) (b / RK) (e / RB)) (Bk F j (l / RB) t (a / RC) (b / RK + 1) (e / RB))) ≤ …
  --> f1 : 4 * HM * (e % RB + d) * (8 * BD * mix b (Bk F j (l / RB) t (a / RC) (b / RK) (e / RB + 1)) (Bk F j (l / RB) t (a / RC) (b / RK + 1) (e / RB + 1))) ≤ …
  --> h4 : VD * mix b (interp (Bk F j (l / RB) t (a / RC) (b / RK)) e) (interp (Bk F j (l / RB) t (a / RC) (b / RK + 1)) e) ≤ 4 * HM * (8 * BD) * RB * mix b (interp (Bk F j (l / RB) t (a / RC) (b / RK)) e) (interp (Bk F j (l / RB) t (a / RC) (b / RK + 1)) e)
  --> h5 : VD * value b j2 e ≤ VD * (mix b (Wk F j a l t e (b / RK)) (Wk F j a l t e (b / RK + 1)) + mix b (interp (Bk F j (l / RB) t (a / RC) (b / RK)) e) (interp (Bk F j (l / RB) t (a / RC) (b / RK + 1)) e))
  --> ⊢ … < VD * mix b (Wk F j a l t e (b / RK)) (Wk F j a l t e (b / RK + 1))
  generalize RB - (e % RB + d) = p, e % RB + d = q at a0 a1 f0 f1 h3
  --> p q : ℕ;  a0 : armOf F j j2 0 (l / RB) a b (e + d) + 4 * HM * (LS * ((RB - q) * … + q * …)) ≤ …
  --> a1 : … + 4 * HM * (LS * (q * … + (RB - q) * …)) ≤ …
  --> f0 : 4 * HM * (RB - q) * … ≤ 4 * HM * (RB - q) * …;  f1 : 4 * HM * q * … ≤ 4 * HM * q * …
  --> h3 : … ≤ 4 * HM * (8 * BD) * ((RB - q) * … + q * …)
  linarith only [a0, a1, f0, f1, h0, h3, h4, h5]

/-- One unit of the integer sums. -/
def unit : ℝ := 1 / (N * N * WS)
omit F in
lemma unit_pos : 0 < unit := by have := rpos N; have := rpos WS; unfold unit; /-> this✝ : 0 < ↑N;  this : 0 < ↑WS  ⊢ 0 < 1 / (↑N * ↑N * ↑WS) -/ positivity
omit F in
def Arm (Q v : ℝ × ℝ) (L : Set ℝ) : Set St := {z | ∃ ℓ ∈ L, On z (Q + ℓ • v)}
omit F in
lemma arm_meas (Q v : ℝ × ℝ) {L : Set ℝ} (h : IsCompact L) : MeasurableSet (Arm Q v L) :=
  (closed_exists h (p := fun ℓ z => On z (Q + ℓ • v)) ((ok_closed continuous_snd).and
    (closed_exists (p := fun (r : ℝ) (q : ℝ × St) => Q + q.1 • v = q.2.2 + r • dir q.2.1) isCompact_Icc (isClosed_eq (by fun_prop) (by fun_prop))))).measurableSet

/-- The children whose position on the arm has its fractional part between `p` and `q`. -/
lemma piece_le {w x y : St} {Q v : ℝ × ℝ} {ja jb s lx c a m : ℕ} {e p q : ℝ} (h : Fr w x y Q v ja jb s lx c a e) (hja : ja < J) (hjb : jb < JH) (ha : a < NA)
    (hm : m ≤ N) (hp : 0 ≤ p) (hq : q ≤ 1) (hp' : e * N - m ≤ p) (hq' : q ≤ e * N - m + 1) :
    ∫⁻ z in Arm Q v (⋃ l ∈ range m, Set.Icc ((l + p) / N) ((l + q) / N)) \ (Nb w ∪ Nb x), G F x y z ≤
      ENNReal.ofReal (freeArm F ja jb s (lx / RB) (c / RC) a m * (unit * (q - p))) := by
  obtain ⟨P, ω, ε, cv, θ1, ℓx, av, θ2, hε, hQ, rfl, hw, hx, hy, i1, i2, i3, i4, i5, i6⟩ := h
  --> P : ℝ × ℝ;  ω ε cv θ1 ℓx av θ2 : ℝ;  hε : Sign ε;  hQ : Q = P + ℓx • dir (ω + ε * θ1)
  --> hw : At w P ω cv;  hx : At x Q (ω + ε * θ1) av;  hy : At y Q (ω + ε * θ1 + ε * θ2) e;  i1 : In NA c cv
  --> i2 : θ1 ∈ Ang (lo ja) (wd ja);  i3 : In N lx ((-1) ^ s * ℓx);  i4 : In NA a av
  --> i5 : θ2 ∈ Ang (lo jb) (wd jb);  i6 : Tau jb (tau ε y)
  --> ⊢ ∫⁻ (z : St) in Arm Q (dir (ω + ε * θ1 + ε * θ2)) … \ (Nb w ∪ Nb x), ↑(G F x y z) ≤ …
  have hJ : jb < J := hjb.trans (by decide)
  have hN := rpos N
  --> hN : 0 < ↑N
  obtain ⟨I, hI, hz⟩ := children F hJ hε i6 hy.2.1
  --> I : ℕ → Set ℝ
  --> hI : ∀ t < T, IsCompact (I t) ∧ I t ⊆ Ang (lo (nxt jb + t)) (wd (nxt jb + t)) ∧ ∫⁻ (θ : ℝ) in I t, ENNReal.ofReal |sin θ| ≤ ENNReal.ofReal (↑(wt (nxt jb + t)) / ↑WS)
  --> hz : ∀ (z : St), Ok z → ∃ t < T, ∃ θ ∈ I t, sin (z.1 - (ω + ε * θ1 + ε * θ2 + ε * θ)) = 0 ∧ Tau (nxt jb + t) (tau ε z)
  refine (cover m T N _ (fun l t k => Box Q (ω + ε * θ1 + ε * θ2) ε (fun _ => ω + ε * θ1 + ε * θ2) (I t) ((l + p) / N) ((l + q) / N) (k / N) ((k + 1) / N)) _
    (fun l t k => (if Hit jb a l t k ∨ Blk ja jb s (lx / RB) (c / RC) (l / RB) t (k / 4) then 0 else lin ((m - 1 - l) / QA) (Gk F jb a l t k) : ℕ))
    (fun _ _ t ht _ _ => box_meas continuous_const (hI t ht).1)
    ((arm_meas _ _ (isCompact_biUnion _ fun _ _ => isCompact_Icc)).diff ((measN Nb Nb_meas w).union (measN Nb Nb_meas x))) ?_).trans ?_
  · rintro z ⟨⟨ℓ, hℓ, on⟩, no⟩ r hr
    --> z : St;  no : z ∉ Nb w ∪ Nb x;  ℓ : ℝ
    --> hℓ : ℓ ∈ ⋃ i ∈ range m, Set.Icc ((↑i + p) / ↑N) ((↑i + q) / ↑N)
    --> on : On z (Q + ℓ • dir (ω + ε * θ1 + ε * θ2));  r : ℝ≥0∞;  hr : r < ↑(G F x y z)
    --> ⊢ ∃ i < m, ∃ p_1 < T, ∃ q_1 < N, z ∈ Box Q (ω + ε * θ1 + ε * θ2) ε (fun x => ω + ε * θ1 + ε * θ2) (I p_1) ((↑i + p) / ↑N) ((↑i + q) / ↑N) (↑q_1 / ↑N) ((↑q_1 + 1) / ↑N) ∧ r < ↑(if Hit jb a i p_1 q_1 ∨ Blk ja jb s (lx / RB) (c / RC) (i / RB) p_1 (q_1 / 4) then 0 else lin ((m - 1 - i) / QA) (Gk F jb a i p_1 q_1))
    obtain ⟨l, hl, hℓ⟩ := Set.mem_iUnion₂.1 hℓ
    --> l : ℕ;  hl : l ∈ range m;  hℓ : ℓ ∈ Set.Icc ((↑l + p) / ↑N) ((↑l + q) / ↑N)
    rw [mem_range] at hl
    --> hl : l < m
    obtain ⟨t, ht, θ, hθ, par, ta⟩ := hz z on.1
    --> t : ℕ;  ht : t < T;  θ : ℝ;  hθ : θ ∈ I t;  par : sin (z.1 - (ω + ε * θ1 + ε * θ2 + ε * θ)) = 0
    --> ta : Tau (nxt jb + t) (tau ε z)
    obtain ⟨ev, e0, e1, az⟩ := on.at par
    --> ev : ℝ;  e0 : 0 ≤ ev;  e1 : ev ≤ 1
    --> az : At z (Q + ℓ • dir (ω + ε * θ1 + ε * θ2)) (ω + ε * θ1 + ε * θ2 + ε * θ) ev
    obtain ⟨k, hk, ik⟩ := In.ex N e0 e1
    --> k : ℕ;  hk : k < N;  ik : In N k ev
    refine ⟨l, hl, t, ht, k, hk, ⟨(θ, ℓ, ev), ⟨hθ, hℓ, (div_le_iff₀ hN).2 ik.1, (le_div_iff₀ hN).2 ik.2⟩, az⟩, hr.trans_le (Nat.cast_le.2 ?_)⟩
    --> ⊢ G F x y z ≤ if Hit jb a l t k ∨ Blk ja jb s (lx / RB) (c / RC) (l / RB) t (k / 4) then 0 else lin ((m - 1 - l) / QA) (Gk F jb a l t k)
    have l0 := (div_le_iff₀ hN).1 hℓ.1
    --> l0 : ↑l + p ≤ ℓ * ↑N
    have l1 := (le_div_iff₀ hN).1 hℓ.2
    --> l1 : ℓ * ↑N ≤ ↑l + q
    have il : In N l ℓ := ⟨by linarith, by linarith⟩
    have iθ := (hI t ht).2.1 hθ
    --> iθ : θ ∈ Ang (lo (nxt jb + t)) (wd (nxt jb + t))
    have ik' : In N k (ev + (0 : ℕ)) := by simpa using ik
    rw [if_neg]
    --> ⊢ G F x y z ≤ lin ((m - 1 - l) / QA) (Gk F jb a l t k)
    · have ib : In N (m - 1 - l) (e - ℓ) := by rw [In, cast_rev hl]; /-> ⊢ ↑m - 1 - ↑l ≤ (e - ℓ) * ↑N ∧ (e - ℓ) * ↑N ≤ ↑m - 1 - ↑l + 1 -/ constructor <;> linarith
      exact Nat.sInf_le ⟨jb, a, l, t, k, _, ⟨hjb, ha, by omega, ht, hk, Nat.div_le_div_right (by omega), _, _, ev,
        ⟨Q, _, ε, av, θ2, ℓ, _, θ, hε, rfl, rfl, hx, hy.move ℓ, az, i4, i5, by simpa using il, ib.coarse QA NA, iθ, ta⟩, ik⟩, rfl⟩
    --> ⊢ ¬(Hit jb a l t k ∨ Blk ja jb s (lx / RB) (c / RC) (l / RB) t (k / 4))
    rintro (⟨b1, b2⟩ | ⟨b1, b2⟩)
    --> b1 : E1 jb t l 0 ≤ a ∧ a + E1 jb t l 1 < NA;  b2 : E1 jb t l 2 ≤ k ∧ k + E1 jb t l 3 < N  ⊢ False
    · exact no (Or.inr (hit1 F hε hx az hJ ht i5 iθ il (i4.within b1.1 b1.2) (ik.within b2.1 b2.2)))
    --> b1 : E2 ja jb s (lx / RB) (l / RB) t 0 ≤ c / RC ∧ c / RC + E2 ja jb s (lx / RB) (l / RB) t 1 < NC
    --> b2 : E2 ja jb s (lx / RB) (l / RB) t 2 ≤ k / 4 ∧ k / 4 + E2 ja jb s (lx / RB) (l / RB) t 3 < NE
    --> ⊢ False
    · exact no (Or.inl (hit2 F hε hw (hQ ▸ az) hja hJ ht i2 i5 iθ (by simpa [Len] using (i3.coarse RB NB).len (RB * ND)) (il.coarse RB NB)
        ((i1.coarse RC NC).within b1.1 b1.2) ((ik.coarse 4 NE).within b2.1 b2.2)))
  --> ⊢ ∑ i ∈ range m, ∑ p_1 ∈ range T, ∑ q_1 ∈ range N, ↑(if Hit jb a i p_1 q_1 ∨ Blk ja jb s (lx / RB) (c / RC) (i / RB) p_1 (q_1 / 4) then 0 else lin ((m - 1 - i) / QA) (Gk F jb a i p_1 q_1)) * volume (Box Q (ω + ε * θ1 + ε * θ2) ε (fun x => ω + ε * θ1 + ε * θ2) (I p_1) ((↑i + p) / ↑N) ((↑i + q) / ↑N) (↑q_1 / ↑N) ((↑q_1 + 1) / ↑N)) ≤ …
  rw [ENNReal.ofReal_mul (Nat.cast_nonneg _), ENNReal.ofReal_natCast]
  --> ⊢ … ≤ … * ENNReal.ofReal (unit * (q - p))
  simp only [freeArm, free, Nat.cast_sum, sum_mul]
  --> ⊢ … ≤ ∑ x ∈ range m, ∑ x_1 ∈ range T, ∑ i ∈ range N, ↑(wt (nxt jb + x_1) * if Hit jb a x x_1 i ∨ Blk ja jb s (lx / RB) (c / RC) (x / RB) x_1 (i / 4) then 0 else lin ((m - 1 - x) / QA) (Gk F jb a x x_1 i)) * ENNReal.ofReal (unit * (q - p))
  refine sum_le_sum fun l _ => sum_le_sum fun t ht => sum_le_sum fun k _ => ?_
  --> l : ℕ;  x✝¹ : l ∈ range m;  t : ℕ;  ht : t ∈ range T;  k : ℕ;  x✝ : k ∈ range N  ⊢ (long)
  rw [mul_comm (wt _), Nat.cast_mul, mul_assoc]
  refine mul_le_mul' le_rfl ((box_vol hε continuous_const (hI t (mem_range.1 ht)).1 _ _ _ _).trans ?_)
  --> ⊢ (∫⁻ (θ : ℝ) in I t, ENNReal.ofReal |sin (ω + ε * θ1 + ε * θ2 + ε * θ - (ω + ε * θ1 + ε * θ2))|) * (ENNReal.ofReal ((↑l + q) / ↑N - (↑l + p) / ↑N) * ENNReal.ofReal ((↑k + 1) / ↑N - ↑k / ↑N)) ≤ ↑(wt (nxt jb + t)) * ENNReal.ofReal (unit * (q - p))
  have : ∀ θ, |sin (ε * θ)| = |sin θ| := fun θ => by rcases hε with h | h <;> simp [h]
  simp only [add_sub_cancel_left, this]
  --> ⊢ (∫⁻ (θ : ℝ) in I t, ENNReal.ofReal |sin θ|) * … ≤ …
  refine (mul_le_mul' (hI t (mem_range.1 ht)).2.2 le_rfl).trans_eq ?_
  --> ⊢ ENNReal.ofReal (↑(wt (nxt jb + t)) / ↑WS) * … = …
  rw [← ENNReal.ofReal_mul' (by rw [sub_nonneg]; gcongr; simp), ← ENNReal.ofReal_mul (by positivity), ← ENNReal.ofReal_natCast, ← ENNReal.ofReal_mul (by positivity), unit]
  --> ⊢ ENNReal.ofReal (↑(wt (nxt jb + t)) / ↑WS * (((↑l + q) / ↑N - (↑l + p) / ↑N) * ((↑k + 1) / ↑N - ↑k / ↑N))) = ENNReal.ofReal (↑(wt (nxt jb + t)) * (1 / (↑N * ↑N * ↑WS) * (q - p)))
  congr 1; /-> ⊢ ↑(wt (nxt jb + t)) / ↑WS * … = ↑(wt (nxt jb + t)) * (1 / (↑N * ↑N * ↑WS) * (q - p)) -/ ring

lemma arm_le {w x y : St} {Q v : ℝ × ℝ} {ja jb s lx c a m : ℕ} {e : ℝ} (h : Fr w x y Q v ja jb s lx c a e) (hja : ja < J) (hjb : jb < JH) (ha : a < NA) (hm : m < N) (he : In N m e) :
    ∫⁻ z in Arm Q v (Set.Icc 0 e) \ (Nb w ∪ Nb x), G F x y z ≤ ENNReal.ofReal (freeArm F ja jb s (lx / RB) (c / RC) a (m + 1) * (unit * (e * N - m - 0))) +
      ENNReal.ofReal (freeArm F ja jb s (lx / RB) (c / RC) a m * (unit * (1 - (e * N - m)))) := by
  refine le_trans ((lintegral_mono_set ?_).trans (lintegral_union_le _ _ _)) (add_le_add
    (piece_le F h hja hjb ha hm le_rfl (by linarith [he.2]) (by push_cast; linarith [he.2]) (by push_cast; /-> ⊢ e * ↑N - ↑m ≤ e * ↑N - (↑m + 1) + 1 -/ linarith))
    (piece_le F h hja hjb ha hm.le (by linarith [he.1]) le_rfl le_rfl (by linarith [he.1])))
  --> ⊢ … ⊆ Arm Q v (⋃ l ∈ range (m + 1), Set.Icc ((↑l + 0) / ↑N) ((↑l + (e * ↑N - ↑m)) / ↑N)) \ (Nb w ∪ Nb x) ∪ Arm Q v (⋃ l ∈ range m, Set.Icc ((↑l + (e * ↑N - ↑m)) / ↑N) ((↑l + 1) / ↑N)) \ (Nb w ∪ Nb x)
  rintro z ⟨⟨ℓ, ⟨l0, l1⟩, on⟩, no⟩
  --> z : St;  no : z ∉ Nb w ∪ Nb x;  ℓ : ℝ;  on : On z (Q + ℓ • v);  l0 : 0 ≤ ℓ;  l1 : ℓ ≤ e
  --> ⊢ z ∈ Arm Q v (⋃ l ∈ range (m + 1), Set.Icc ((↑l + 0) / ↑N) ((↑l + (e * ↑N - ↑m)) / ↑N)) \ (Nb w ∪ Nb x) ∪ Arm Q v (⋃ l ∈ range m, Set.Icc ((↑l + (e * ↑N - ↑m)) / ↑N) ((↑l + 1) / ↑N)) \ (Nb w ∪ Nb x)
  have hN := rpos N
  --> hN : 0 < ↑N
  have l2 := mul_le_mul_of_nonneg_right l1 hN.le
  --> l2 : ℓ * ↑N ≤ e * ↑N
  obtain ⟨l, hl, c0, c1⟩ := cell m (mul_nonneg l0 hN.le) (l2.trans he.2)
  --> l : ℕ;  hl : l ≤ m;  c0 : ↑l ≤ ℓ * ↑N;  c1 : ℓ * ↑N ≤ ↑l + 1
  rcases le_or_gt (ℓ * N) (l + (e * N - m)) with c | c
  --> h : Fr w x y Q v ja jb s lx c✝ a e;  c : ℓ * ↑N ≤ ↑l + (e * ↑N - ↑m)
  · exact Or.inl ⟨⟨ℓ, Set.mem_iUnion₂.2 ⟨l, mem_range.2 (by omega), (div_le_iff₀ hN).2 (by linarith), (le_div_iff₀ hN).2 c⟩, on⟩, no⟩
  --> h : Fr w x y Q v ja jb s lx c✝ a e;  c : ↑l + (e * ↑N - ↑m) < ℓ * ↑N
  · exact Or.inr ⟨⟨ℓ, Set.mem_iUnion₂.2 ⟨l, mem_range.2 ((Nat.cast_lt (α := ℝ)).1 (by linarith)), (div_le_iff₀ hN).2 c.le, (le_div_iff₀ hN).2 c1⟩, on⟩, no⟩

lemma prepay_le {w x y : St} {Q v : ℝ × ℝ} {ja jb s lx c a n : ℕ} {e : ℝ} (h : Fr w x y Q v ja jb s lx c a e) (hjb : jb < JH) (ha : a < NA) (hn : n < NB) (he : In NB n e) :
    ∫⁻ u in (Nb x ∪ Nb y)ᶜ, prepay y u ≤ ENNReal.ofReal (pre jb (a / RC) n * (PM * unit)) := by
  obtain ⟨P, ω, ε, cv, θ1, ℓx, av, θ2, hε, -, -, -, hx, hy, -, -, -, i4, i5, i6⟩ := h
  --> P : ℝ × ℝ;  ω ε cv θ1 ℓx av θ2 : ℝ;  hε : Sign ε;  hx : At x Q (ω + ε * θ1) av
  --> hy : At y Q (ω + ε * θ1 + ε * θ2) e;  i4 : In NA a av;  i5 : θ2 ∈ Ang (lo jb) (wd jb)
  --> i6 : Tau jb (tau ε y)
  generalize ω + ε * θ1 = ω at *
  --> hx : At x Q ω av;  hy : At y Q (ω + ε * θ2) e
  let g := fun i p q => if used jb i = 0 then 0 else
    if (E3 jb n i p 0 ≤ a / RC ∧ a / RC + E3 jb n i p 1 < NC) ∧ E3 jb n i p 2 ≤ q ∧ q + E3 jb n i p 3 < NQ then 0 else owed i p q
  refine (cover PS (2 * PD) NQ _ (Cell y (ω + ε * θ2) ε) _ (fun i p q => g i p q) (fun _ _ _ _ _ _ => cell_meas ..)
    ((measN Nb Nb_meas x).union (measN Nb Nb_meas y)).compl fun u no r hr => ?_).trans ?_
  --> u : St;  no : u ∈ (Nb x ∪ Nb y)ᶜ;  r : ℝ≥0∞;  hr : r < prepay y u
  --> ⊢ ∃ i < PS, ∃ p < 2 * PD, ∃ q < NQ, u ∈ Cell y (ω + ε * θ2) ε i p q ∧ r < ↑(g i p q)
  · obtain ⟨L, hr⟩ := lt_iSup_iff.1 hr
    --> L : ℕ;  hr : r < {u | Low L y y.1 1 u}.indicator (fun x => ↑(beta L)) u
    have low := Set.mem_of_indicator_ne_zero hr.ne_bot
    --> low : u ∈ {u | Low L y y.1 1 u}
    rw [Set.indicator_of_mem low] at hr
    --> hr : r < ↑(beta L)
    obtain ⟨i, hi, p, hp, q, hq, rfl, hu⟩ := Low.frame F (ω' := ω + ε * θ2) low (by rw [← neg_sub, sin_neg, hy.2.1, neg_zero]) (Or.inl rfl) hε
    --> i : ℕ;  hi : i < PS;  p : ℕ;  hp : p < 2 * PD;  q : ℕ;  hq : q < NQ
    --> hu : u ∈ Cell y (ω + ε * θ2) ε i p q;  hr : r < ↑(beta (LV i p q))
    --> low : u ∈ {u | Low (LV i p q) y y.1 1 u}
    refine ⟨i, hi, p, hp, q, hq, hu, hr.trans_le (Nat.cast_le.2 ?_)⟩
    --> ⊢ beta (LV i p q) ≤ g i p q
    obtain ⟨ψ, hψ, d, t, hd, ht, hu⟩ := hu
    --> ψ : ℝ;  hψ : ψ ∈ Ang i 1;  d t : ℝ;  hd : ↑p ≤ d * ↑ND + ↑PD ∧ d * ↑ND + ↑PD ≤ ↑p + 1
    --> ht : In N q (t + 2);  hu : At u (y.2 + d • dir (ω + ε * θ2 + ε * (ψ + π / 2))) (ω + ε * θ2 + ε * ψ) t
    have eP : PS = 2 * PH := by decide
    have s1 : Small (i + PH) 1 := ⟨by decide, by omega⟩
    have s2 : Small (3 * PH) 0 := ⟨by decide, by omega⟩
    have a1 : ψ + π / 2 ∈ Ang (i + PH) 1 := by simp only [Ang, Set.mem_Icc] at hψ ⊢; push_cast at hψ ⊢; /-> hψ : ↑i * du ≤ ψ ∧ ψ ≤ ↑i * du + 1 * du  ⊢ (↑i + ↑PH) * du ≤ ψ + π / 2 ∧ ψ + π / 2 ≤ (↑i + ↑PH) * du + 1 * du -/ constructor <;> linarith [PH_du]
    have a2 : 3 * (π / 2) ∈ Ang (3 * PH) 0 := by simp [Ang, mul_assoc, PH_du]
    have hu' := hu.turn (ω' := ω + ε * θ2 + ε * (ψ + π / 2) + ε * (3 * (π / 2))) (dir_even hε 1 (by push_cast; /-> ⊢ ω + ε * θ2 + ε * (ψ + π / 2) + ε * (3 * (π / 2)) = ω + ε * θ2 + ε * ψ + ε * (2 * 1 * π) -/ ring))
    --> hu' : At u (y.2 + d • dir (ω + ε * θ2 + ε * (ψ + π / 2))) (ω + ε * θ2 + ε * (ψ + π / 2) + ε * (3 * (π / 2))) t
    have ld := len_fold ND N hd.1 hd.2
    --> ld : Len (side p PD) (fold p PD * N) N d
    have eQ : (NQ : ℝ) = (2 * (2 : ℕ) + 1) * N := by rw [req NQ (5 * N)]; /-> ⊢ ↑(5 * N) = (2 * ↑2 + 1) * ↑N -/ norm_num
    have eB := req NB (2 * BH)
    --> eB : ↑NB = ↑(2 * BH)
    push_cast at eB
    --> eB : ↑NB = 2 * ↑BH
    simp only [g]
    --> ⊢ beta (LV i p q) ≤ if used jb i = 0 then 0 else if (E3 jb n i p 0 ≤ a / RC ∧ a / RC + E3 jb n i p 1 < NC) ∧ E3 jb n i p 2 ≤ q ∧ q + E3 jb n i p 3 < NQ then 0 else owed i p q
    rw [if_neg (used_spec hε i6 hy.2.1 hu.1 hu.2.1 hψ), if_neg, owed, if_neg]
    --> ⊢ ¬(E4 i p 0 ≤ 1 ∧ E4 i p 1 ≤ 1 ∧ E4 i p 2 ≤ q ∧ q + E4 i p 3 < NQ)
    · simp only [E4, Nat.reduceLT, if_true, if_false]
      --> ⊢ ¬(edge 0 0 0 (i + PH) 1 (3 * PH) 0 0 0 0 (side p PD) (fold p PD * N) N 0 2 ≤ 1 ∧ edge 1 0 0 (i + PH) 1 (3 * PH) 0 0 0 0 (side p PD) (fold p PD * N) N 0 2 ≤ 1 ∧ edge 2 0 0 (i + PH) 1 (3 * PH) 0 0 0 0 (side p PD) (fold p PD * N) N 2 N ≤ q ∧ q + edge 3 0 0 (i + PH) 1 (3 * PH) 0 0 0 0 (side p PD) (fold p PD * N) N 2 N < NQ)
      rintro ⟨b0, b1, b2, b3⟩
      --> b0 : edge 0 0 0 (i + PH) 1 (3 * PH) 0 0 0 0 (side p PD) (fold p PD * N) N 0 2 ≤ 1
      --> b1 : edge 1 0 0 (i + PH) 1 (3 * PH) 0 0 0 0 (side p PD) (fold p PD * N) N 0 2 ≤ 1
      --> b2 : edge 2 0 0 (i + PH) 1 (3 * PH) 0 0 0 0 (side p PD) (fold p PD * N) N 2 N ≤ q
      --> b3 : q + edge 3 0 0 (i + PH) 1 (3 * PH) 0 0 0 0 (side p PD) (fold p PD * N) N 2 N < NQ  ⊢ False
      rw [← Nat.cast_le (α := ℝ), Nat.cast_one] at b0 b1
      --> b0 : ↑(edge 0 0 0 (i + PH) 1 (3 * PH) 0 0 0 0 (side p PD) (fold p PD * N) N 0 2) ≤ 1
      --> b1 : ↑(edge 1 0 0 (i + PH) 1 (3 * PH) 0 0 0 0 (side p PD) (fold p PD * N) N 0 2) ≤ 1
      exact no (Or.inr (hit F (x := 0) (l1 := 0) (n1 := 2) (P := y.2) (v := 1 / 2) hε ⟨hy.1, hy.2.1, by simp⟩ (by simpa using hu') ⟨by decide, by decide⟩ s1 s2 (by simp [Ang]) a1 a2
        (by simp [Len]) ld ⟨by push_cast; linarith only [b0], by push_cast; linarith only [b1]⟩ (eQ ▸ ht.within b2 b3)))
    --> ⊢ ¬((E3 jb n i p 0 ≤ a / RC ∧ a / RC + E3 jb n i p 1 < NC) ∧ E3 jb n i p 2 ≤ q ∧ q + E3 jb n i p 3 < NQ)
    · simp only [E3, Nat.reduceLT, if_true, if_false]
      rintro ⟨b1, b2⟩
      --> b1 : edge 0 (lo jb) (wd jb) (i + PH) 1 (3 * PH) 0 (side n BH) (fold n BH * (RB * ND)) (RB * ND) (side p PD) (fold p PD * N) N 0 NC ≤ a / RC ∧ a / RC + edge 1 (lo jb) (wd jb) (i + PH) 1 (3 * PH) 0 (side n BH) (fold n BH * (RB * ND)) (RB * ND) (side p PD) (fold p PD * N) N 0 NC < NC
      --> b2 : edge 2 (lo jb) (wd jb) (i + PH) 1 (3 * PH) 0 (side n BH) (fold n BH * (RB * ND)) (RB * ND) (side p PD) (fold p PD * N) N 2 N ≤ q ∧ q + edge 3 (lo jb) (wd jb) (i + PH) 1 (3 * PH) 0 (side n BH) (fold n BH * (RB * ND)) (RB * ND) (side p PD) (fold p PD * N) N 2 N < NQ
      --> ⊢ False
      exact no (Or.inl (hit F hε hx (hy.2.2 ▸ hu') (small F (hjb.trans (by decide))) s1 s2 i5 a1 a2
        (len_fold (i := n) (h := BH) NB (RB * ND) (by linarith [he.1]) (by linarith [he.2])) ld ((i4.coarse RC NC).within b1.1 b1.2) (eQ ▸ ht.within b2.1 b2.2)))
  --> ⊢ ∑ i ∈ range PS, ∑ p ∈ range (2 * PD), ∑ q ∈ range NQ, ↑(g i p q) * volume (Cell y (ω + ε * θ2) ε i p q) ≤ …
  have tot : ∑ i ∈ range PS, ∑ p ∈ range (2 * PD), ∑ q ∈ range NQ, g i p q ≤ pre jb (a / RC) n := by
    have h := F.2.2.2.2.2.2.2.2.2.1 jb hjb n hn
    --> h : prepaid jb n = 1
    simp only [prepaid] at h
    --> h : (if ∀ c < NC, (∑ x ∈ range PS, if used jb x = 0 then 0 else ∑ x_1 ∈ range (2 * PD), (PP x x_1 NQ - if (if used jb x = 0 then 0 else E3 jb n x x_1 0) ≤ c ∧ (c + if used jb x = 0 then 0 else E3 jb n x x_1 1) < NC then PP x x_1 (NQ - if used jb x = 0 then 0 else E3 jb n x x_1 3) - PP x x_1 (min NQ (if used jb x = 0 then 0 else E3 jb n x x_1 2)) else 0)) ≤ pre jb c n then 1 else 0) = 1
    refine le_trans ?_ (of_ite h _ (div_lt ha RC NC))
    --> ⊢ … ≤ ∑ x ∈ range PS, if used jb x = 0 then 0 else ∑ x_1 ∈ range (2 * PD), (PP x x_1 NQ - if (if used jb x = 0 then 0 else E3 jb n x x_1 0) ≤ a / RC ∧ (a / RC + if used jb x = 0 then 0 else E3 jb n x x_1 1) < NC then PP x x_1 (NQ - if used jb x = 0 then 0 else E3 jb n x x_1 3) - PP x x_1 (min NQ (if used jb x = 0 then 0 else E3 jb n x x_1 2)) else 0)
    clear h
    refine sum_le_sum fun i _ => ?_
    --> i : ℕ;  x✝ : i ∈ range PS
    --> ⊢ … ≤ if used jb i = 0 then 0 else ∑ x ∈ range (2 * PD), (PP i x NQ - if (if used jb i = 0 then 0 else E3 jb n i x 0) ≤ a / RC ∧ (a / RC + if used jb i = 0 then 0 else E3 jb n i x 1) < NC then PP i x (NQ - if used jb i = 0 then 0 else E3 jb n i x 3) - PP i x (min NQ (if used jb i = 0 then 0 else E3 jb n i x 2)) else 0)
    by_cases h : used jb i = 0
    --> h : used jb i = 0
    · simp only [g, if_pos h, sum_const_zero, le_rfl]
    --> h : ¬used jb i = 0
    simp only [g, if_neg h]
    --> ⊢ (∑ x ∈ range (2 * PD), ∑ x_1 ∈ range NQ, if (E3 jb n i x 0 ≤ a / RC ∧ a / RC + E3 jb n i x 1 < NC) ∧ E3 jb n i x 2 ≤ x_1 ∧ x_1 + E3 jb n i x 3 < NQ then 0 else owed i x x_1) ≤ ∑ x ∈ range (2 * PD), (PP i x NQ - if E3 jb n i x 0 ≤ a / RC ∧ a / RC + E3 jb n i x 1 < NC then PP i x (NQ - E3 jb n i x 3) - PP i x (min NQ (E3 jb n i x 2)) else 0)
    refine sum_le_sum fun p _ => ?_
    --> p : ℕ;  x✝ : p ∈ range (2 * PD)
    --> ⊢ (∑ x ∈ range NQ, if (E3 jb n i p 0 ≤ a / RC ∧ a / RC + E3 jb n i p 1 < NC) ∧ E3 jb n i p 2 ≤ x ∧ x + E3 jb n i p 3 < NQ then 0 else owed i p x) ≤ PP i p NQ - if E3 jb n i p 0 ≤ a / RC ∧ a / RC + E3 jb n i p 1 < NC then PP i p (NQ - E3 jb n i p 3) - PP i p (min NQ (E3 jb n i p 2)) else 0
    have pp : ∀ q, PP i p q = ∑ k ∈ range q, owed i p k := fun q => by
      --> q : ℕ  ⊢ PP i p q = ∑ k ∈ range q, owed i p k
      induction q with
      --> ⊢ PP i p 0 = ∑ k ∈ range 0, owed i p k
      | zero => rw [PP]; /-> ⊢ (if 0 = 0 then 0 else PP i p (0 - 1) + owed i p (0 - 1)) = ∑ k ∈ range 0, owed i p k -/ rfl
      --> ih : PP i p q = ∑ k ∈ range q, owed i p k  ⊢ PP i p (q + 1) = ∑ k ∈ range (q + 1), owed i p k
      | succ q ih => rw [PP, if_neg q.succ_ne_zero, sum_range_succ, ← ih]; /-> ⊢ PP i p (q + 1 - 1) + owed i p (q + 1 - 1) = PP i p q + owed i p q -/ rfl
    generalize E3 jb n i p = E
    --> E : ℕ → ℕ
    --> ⊢ (∑ x ∈ range NQ, if (E 0 ≤ a / RC ∧ a / RC + E 1 < NC) ∧ E 2 ≤ x ∧ x + E 3 < NQ then 0 else owed i p x) ≤ PP i p NQ - if E 0 ≤ a / RC ∧ a / RC + E 1 < NC then PP i p (NQ - E 3) - PP i p (min NQ (E 2)) else 0
    split_ifs with c
    swap
    --> c : ¬(E 0 ≤ a / RC ∧ a / RC + E 1 < NC)  ⊢ … ≤ PP i p NQ - 0
    · simp [c, pp]
    --> c : E 0 ≤ a / RC ∧ a / RC + E 1 < NC  ⊢ … ≤ PP i p NQ - (PP i p (NQ - E 3) - PP i p (min NQ (E 2)))
    have := sum_filter_add_sum_filter_not (range NQ) (fun q => E 2 ≤ q ∧ q + E 3 < NQ) (owed i p)
    --> this : ∑ x ∈ range NQ with E 2 ≤ x ∧ x + E 3 < NQ, owed i p x + ∑ x ∈ range NQ with ¬(E 2 ≤ x ∧ x + E 3 < NQ), owed i p x = ∑ x ∈ range NQ, owed i p x
    have h2 : PP i p (NQ - E 3) ≤ PP i p (min NQ (E 2)) + ∑ q ∈ range NQ with E 2 ≤ q ∧ q + E 3 < NQ, owed i p q := by
      rw [pp, pp, ← sum_union (by simp [disjoint_left]; omega)]; /-> ⊢ ∑ k ∈ range (NQ - E 3), owed i p k ≤ ∑ x ∈ range (min NQ (E 2)) ∪ {q ∈ range NQ | E 2 ≤ q ∧ q + E 3 < NQ}, owed i p x -/ exact sum_le_sum_of_subset fun q => by simp; /-> q : ℕ  ⊢ q < NQ - E 3 → q < NQ ∧ q < E 2 ∨ q < NQ ∧ E 2 ≤ q ∧ q + E 3 < NQ -/ omega
    simp only [c, true_and, sum_ite, sum_const_zero, pp NQ]; /-> ⊢ 0 + ∑ x ∈ range NQ with ¬(E 2 ≤ x ∧ x + E 3 < NQ), owed i p x ≤ ∑ x ∈ range NQ, owed i p x - … -/ omega
  refine (sum_le_sum fun i _ => sum_le_sum fun p _ => sum_le_sum fun q _ => mul_le_mul' le_rfl (cell_vol y _ hε i p q)).trans ?_
  --> ⊢ ∑ i ∈ range PS, ∑ i_1 ∈ range (2 * PD), ∑ i_2 ∈ range NQ, ↑(g i i_1 i_2) * ENNReal.ofReal (du / ↑ND / ↑N) ≤ …
  simp only [← sum_mul, ← Nat.cast_sum]
  --> ⊢ ↑(∑ x ∈ range PS, ∑ x_1 ∈ range (2 * PD), ∑ x_2 ∈ range NQ, g x x_1 x_2) * ENNReal.ofReal (du / ↑ND / ↑N) ≤ …
  rw [ENNReal.ofReal_mul (Nat.cast_nonneg _), ENNReal.ofReal_natCast]
  --> ⊢ … ≤ ↑(pre jb (a / RC) n) * ENNReal.ofReal (↑PM * unit)
  refine mul_le_mul' (Nat.cast_le.2 tot) (ENNReal.ofReal_le_ofReal ?_)
  --> ⊢ du / ↑ND / ↑N ≤ ↑PM * unit
  have h := F.2.2.2.2.2.2.2.2.2.2.2.2.2.2.2.2.1
  --> h : π / ↑PS * ↑WS * ↑N ≤ ↑(PM * ND)
  have := rpos N; have := rpos ND; have := rpos WS
  --> this✝¹ : 0 < ↑N;  this✝ : 0 < ↑ND;  this : 0 < ↑WS
  rw [← du, Nat.cast_mul] at h
  --> h : du * ↑WS * ↑N ≤ ↑PM * ↑ND
  rw [unit]; field_simp; /-> ⊢ du * ↑N * ↑WS ≤ ↑ND * ↑PM -/ linarith

theorem step_le {w x y : St} {j a l t e b : ℕ} (h : Rep w x y j a l t e b) :
    ENNReal.ofReal unit + LS * (∫⁻ u in (Nb x ∪ Nb y)ᶜ, prepay y u) + ∫⁻ z in Nb y \ (Nb w ∪ Nb x), G F x y z ≤
      ENNReal.ofReal (unit * VD * lin b (Wk F j a l t e)) := by
  obtain ⟨hj, ha, hl, ht, he, hb, Q, v, ev, h, ie⟩ := h
  --> hj : j < JH;  ha : a < NA;  hl : l < N;  ht : t < T;  he : e < N;  hb : b ≤ (N - 1 - l) / QA
  --> Q v : ℝ × ℝ;  ev : ℝ;  h : Fr w x y Q v j (nxt j + t) 0 l a b ev;  ie : In N e ev
  have hJ : j < J := hj.trans (by decide)
  have hj2 := nxt_lt F hJ ht
  --> hj2 : nxt j + t < J
  have hb' : b < NA := hb.trans_lt (div_lt (n := N) (by omega) QA NA)
  have n0 := node_lt F hj ha hl ht he hb hb' (d := 0) (by decide)
  --> n0 : pre (mirror (far (nxt j + t)) J (nxt j + t)) (mirror (far (nxt j + t)) NA b / RC) (e / RB) * PM * LS + (armOf F j (nxt j + t) 0 (l / RB) a b (e + 0) + armOf F j (nxt j + t) 1 (l / RB) a b (N - (e + 0))) < VD * lin b (Wk F j a l t e)
  have n1 := node_lt F hj ha hl ht he hb hb' (d := 1) (by decide)
  --> n1 : pre (mirror (far (nxt j + t)) J (nxt j + t)) (mirror (far (nxt j + t)) NA b / RC) (e / RB) * PM * LS + (armOf F j (nxt j + t) 0 (l / RB) a b (e + 1) + armOf F j (nxt j + t) 1 (l / RB) a b (N - (e + 1))) < VD * lin b (Wk F j a l t e)
  have f0 := h.near F hJ hj2 hb' (by decide) (nxt j + t)
  --> f0 : Fr w x y Q v (mirror (far (nxt j + t)) J j) (mirror (far (nxt j + t)) J (nxt j + t)) ((0 + far (nxt j + t)) % 2) l a (mirror (far (nxt j + t)) NA b) ev
  have f1 := (h.flip ha hb').near F hJ hj2 (by omega) (by decide) (nxt j + t)
  --> f1 : Fr w x y Q (-v) (mirror (far (nxt j + t)) J j) (mirror (far (nxt j + t)) J (nxt j + t)) (((0 + 1) % 2 + far (nxt j + t)) % 2) l (NA - 1 - a) (mirror (far (nxt j + t)) NA (NA - 1 - b)) (1 - ev)
  have p := prepay_le F f0 (near_lt hj2) (mirror_lt _ hb') (div_lt he RB NB) (ie.coarse RB NB)
  --> p : ∫⁻ (u : St) in (Nb x ∪ Nb y)ᶜ, prepay y u ≤ ENNReal.ofReal (↑(pre (mirror (far (nxt j + t)) J (nxt j + t)) (mirror (far (nxt j + t)) NA b / RC) (e / RB)) * (↑PM * unit))
  have a0 : _ ≤ ENNReal.ofReal (armOf F j (nxt j + t) 0 (l / RB) a b _ * _) + ENNReal.ofReal (armOf F j (nxt j + t) 0 (l / RB) a b _ * _) :=
    arm_le F f0 (mirror_lt _ hJ) (near_lt hj2) (mirror_lt _ hb') he ie
  --> a0 : ∫⁻ (z : St) in Arm Q v (Set.Icc 0 ev) \ (Nb w ∪ Nb x), ↑(G F x y z) ≤ ENNReal.ofReal (↑(armOf F j (nxt j + t) 0 (l / RB) a b (e + 1)) * (unit * (ev * ↑N - ↑e - 0))) + ENNReal.ofReal (↑(armOf F j (nxt j + t) 0 (l / RB) a b e) * (unit * (1 - (ev * ↑N - ↑e))))
  have a1 : _ ≤ ENNReal.ofReal (armOf F j (nxt j + t) 1 (l / RB) a b _ * _) + ENNReal.ofReal (armOf F j (nxt j + t) 1 (l / RB) a b _ * _) :=
    arm_le F f1 (mirror_lt _ hJ) (near_lt hj2) (mirror_lt _ (mirror_lt 1 hb')) (by omega) (ie.rev he)
  --> a1 : ∫⁻ (z : St) in Arm Q (-v) (Set.Icc 0 (1 - ev)) \ (Nb w ∪ Nb x), ↑(G F x y z) ≤ ENNReal.ofReal (↑(armOf F j (nxt j + t) 1 (l / RB) a b (N - 1 - e + 1)) * (unit * ((1 - ev) * ↑N - ↑(N - 1 - e) - 0))) + ENNReal.ofReal (↑(armOf F j (nxt j + t) 1 (l / RB) a b (N - 1 - e)) * (unit * (1 - ((1 - ev) * ↑N - ↑(N - 1 - e)))))
  have sub : Nb y \ (Nb w ∪ Nb x) ⊆ Arm Q v (Set.Icc 0 ev) \ (Nb w ∪ Nb x) ∪ Arm Q (-v) (Set.Icc 0 (1 - ev)) \ (Nb w ∪ Nb x) := by
    obtain ⟨P, ω, ε, cv, θ1, ℓx, av, θ2, -, -, rfl, -, -, hy, -⟩ := h
    --> P : ℝ × ℝ;  ω ε cv θ1 ℓx av θ2 : ℝ
    --> f0 : Fr w x y Q (dir (ω + ε * θ1 + ε * θ2)) (mirror (far (nxt j + t)) J j) … ((0 + far (nxt j + t)) % 2) l a (mirror (far (nxt j + t)) NA b) ev
    --> f1 : Fr w x y Q (-dir (ω + ε * θ1 + ε * θ2)) (mirror (far (nxt j + t)) J j) … … l (NA - 1 - a) … (1 - ev)
    --> a0 : ∫⁻ (z : St) in Arm Q (dir (ω + ε * θ1 + ε * θ2)) (Set.Icc 0 ev) \ (Nb w ∪ Nb x), ↑(G F x y z) ≤ …
    --> a1 : ∫⁻ (z : St) in Arm Q (-dir (ω + ε * θ1 + ε * θ2)) (Set.Icc 0 (1 - ev)) \ (Nb w ∪ Nb x), ↑(G F x y z) ≤ …
    --> hy : At y Q (ω + ε * θ1 + ε * θ2) ev
    --> ⊢ Nb y \ (Nb w ∪ Nb x) ⊆ Arm Q (dir (ω + ε * θ1 + ε * θ2)) (Set.Icc 0 ev) \ (Nb w ∪ Nb x) ∪ Arm Q (-dir (ω + ε * θ1 + ε * θ2)) (Set.Icc 0 (1 - ev)) \ (Nb w ∪ Nb x)
    rintro z ⟨hz, no⟩
    --> z : St;  hz : z ∈ Nb y;  no : z ∉ Nb w ∪ Nb x
    --> ⊢ z ∈ Arm Q (dir (ω + ε * θ1 + ε * θ2)) (Set.Icc 0 ev) \ (Nb w ∪ Nb x) ∪ Arm Q (-dir (ω + ε * θ1 + ε * θ2)) (Set.Icc 0 (1 - ev)) \ (Nb w ∪ Nb x)
    obtain ⟨ℓ, l0, l1, on⟩ := hy.child hz
    --> ℓ : ℝ;  l0 : ev - 1 ≤ ℓ;  l1 : ℓ ≤ ev;  on : On z (Q + ℓ • dir (ω + ε * θ1 + ε * θ2))
    rcases le_total 0 ℓ with c | c
    --> c : 0 ≤ ℓ
    · exact Or.inl ⟨⟨ℓ, ⟨c, l1⟩, on⟩, no⟩
    --> c : ℓ ≤ 0
    · exact Or.inr ⟨⟨-ℓ, ⟨by linarith only [c], by linarith only [l0]⟩, by rwa [neg_smul_neg]⟩, no⟩
  refine (add_le_add (add_le_add le_rfl (mul_le_mul' le_rfl p)) ((lintegral_mono_set sub).trans ((lintegral_union_le _ _ _).trans (add_le_add a0 a1)))).trans ?_
  rw [show N - (e + 0) = N - 1 - e + 1 by omega, add_zero] at n0
  --> n0 : … + (armOf F j (nxt j + t) 0 (l / RB) a b e + armOf F j (nxt j + t) 1 (l / RB) a b (N - 1 - e + 1)) < VD * lin b (Wk F j a l t e)
  --> ⊢ (long)
  rw [show N - (e + 1) = N - 1 - e by omega] at n1
  --> n1 : … + (… + armOf F j (nxt j + t) 1 (l / RB) a b (N - 1 - e)) < VD * lin b (Wk F j a l t e)
  --> ⊢ (long)
  rw [← Nat.add_one_le_iff, ← Nat.cast_le (α := ℝ)] at n0 n1
  --> n0 : ↑(… + 1) ≤ ↑(VD * lin b (Wk F j a l t e));  n1 : ↑(… + 1) ≤ ↑(VD * lin b (Wk F j a l t e))
  --> ⊢ (long)
  have u := unit_pos
  --> u : 0 < unit  ⊢ (long)
  have d0 : 0 ≤ ev * N - e - 0 := by linarith only [ie.1]
  have d1 : 0 ≤ 1 - (ev * N - e) := by linarith only [ie.2]
  rw [cast_rev he, show (1 - ev) * N - (N - 1 - e) - 0 = 1 - (ev * N - e) by ring, show 1 - ((1 - ev) * N - (N - 1 - e)) = ev * N - e - 0 by ring,
    ← ENNReal.ofReal_natCast, ← ENNReal.ofReal_mul (Nat.cast_nonneg _)]
  repeat rw [← ENNReal.ofReal_add (by positivity) (by positivity)]
  refine ENNReal.ofReal_le_ofReal ?_
  have m0 := mul_le_mul_of_nonneg_left n0 (mul_nonneg u.le d1)
  --> m0 : unit * (1 - (ev * ↑N - ↑e)) * ↑(pre (mirror (far (nxt j + t)) J (nxt j + t)) (mirror (far (nxt j + t)) NA b / RC) (e / RB) * PM * LS + (armOf F j (nxt j + t) 0 (l / RB) a b e + armOf F j (nxt j + t) 1 (l / RB) a b (N - 1 - e + 1)) + 1) ≤ unit * (1 - (ev * ↑N - ↑e)) * ↑(VD * lin b (Wk F j a l t e))
  --> ⊢ (long)
  have m1 := mul_le_mul_of_nonneg_left n1 (mul_nonneg u.le d0)
  --> m1 : unit * (ev * ↑N - ↑e - 0) * ↑(pre (mirror (far (nxt j + t)) J (nxt j + t)) (mirror (far (nxt j + t)) NA b / RC) (e / RB) * PM * LS + (armOf F j (nxt j + t) 0 (l / RB) a b (e + 1) + armOf F j (nxt j + t) 1 (l / RB) a b (N - 1 - e)) + 1) ≤ unit * (ev * ↑N - ↑e - 0) * ↑(VD * lin b (Wk F j a l t e))
  --> ⊢ (long)
  push_cast at m0 m1 ⊢
  --> m0 : unit * (1 - (ev * ↑N - ↑e)) * (↑(pre … … (e / RB)) * ↑PM * ↑LS + (↑(armOf F j (nxt j + t) 0 (l / RB) a b e) + ↑(armOf F j (nxt j + t) 1 (l / RB) a b (N - 1 - e + 1))) + 1) ≤ unit * (1 - (ev * ↑N - ↑e)) * (↑VD * ↑(lin b (Wk F j a l t e)))
  --> m1 : unit * (ev * ↑N - ↑e - 0) * (↑(pre … … (e / RB)) * ↑PM * ↑LS + (↑(armOf F j (nxt j + t) 0 (l / RB) a b (e + 1)) + ↑(armOf F j (nxt j + t) 1 (l / RB) a b (N - 1 - e))) + 1) ≤ unit * (ev * ↑N - ↑e - 0) * (↑VD * ↑(lin b (Wk F j a l t e)))
  --> ⊢ (long)
  linarith only [m0, m1]

end Numerics
end

/-! # The certificate, and the claim -/
noncomputable section
namespace Numerics
open Real Sticks Set
open scoped ENNReal

lemma rep_ex (F : Facts) {w x y : St} (hx : x ∈ Nb w) (hy : y ∈ Nb x) : ∃ j a l t e b, Rep w x y j a l t e b := by
  obtain ⟨P, ow, ox⟩ := hx
  --> P : ℝ × ℝ;  ow : On w P;  ox : On x P
  obtain ⟨cv, c0, c1, aw⟩ := ow.at (ω := w.1) (by simp)
  --> cv : ℝ;  c0 : 0 ≤ cv;  c1 : cv ≤ 1;  aw : At w P w.1 cv
  obtain ⟨j0, hj0, t0⟩ := tau_ex ow.1
  --> j0 : ℕ;  hj0 : j0 < J;  t0 : Tau j0 (tau 1 w)
  obtain ⟨I, hI, hz⟩ := children F hj0 (Or.inl rfl) t0 aw.2.1
  --> I : ℕ → Set ℝ
  --> hI : ∀ t < T, IsCompact (I t) ∧ I t ⊆ Ang (lo (nxt j0 + t)) (wd (nxt j0 + t)) ∧ ∫⁻ (θ : ℝ) in I t, ENNReal.ofReal |sin θ| ≤ ENNReal.ofReal (↑(wt (nxt j0 + t)) / ↑WS)
  --> hz : ∀ (z : St), Ok z → ∃ t < T, ∃ θ ∈ I t, sin (z.1 - (w.1 + 1 * θ)) = 0 ∧ Tau (nxt j0 + t) (tau 1 z)
  obtain ⟨t, ht, θ1, hθ, par, t1⟩ := hz x ox.1
  --> t : ℕ;  ht : t < T;  θ1 : ℝ;  hθ : θ1 ∈ I t;  par : sin (x.1 - (w.1 + 1 * θ1)) = 0
  --> t1 : Tau (nxt j0 + t) (tau 1 x)
  have hj := nxt_lt F hj0 ht
  --> hj : nxt j0 + t < J
  have i2 := (hI t ht).2.1 hθ
  --> i2 : θ1 ∈ Ang (lo (nxt j0 + t)) (wd (nxt j0 + t))
  obtain ⟨j, hj, ω, ε, θ1, hε, i2, t1, pw, px⟩ : ∃ j < JH, ∃ ω ε θ1, Sign ε ∧ θ1 ∈ Ang (lo j) (wd j) ∧ Tau j (tau ε x) ∧ sin (w.1 - ω) = 0 ∧ sin (x.1 - (ω + ε * θ1)) = 0 := by
    by_cases c : nxt j0 + t < JH
    --> c : nxt j0 + t < JH
    · exact ⟨_, c, _, 1, θ1, Or.inl rfl, i2, t1, aw.2.1, par⟩
    --> c : ¬nxt j0 + t < JH
    have : J = 2 * JH := by decide
    exact ⟨_, by omega, _, -1, _, Or.inr rfl, ang_rev F hj i2, by rw [tau, neg_mul]; exact t1.neg hj, aw.2.1, par_add par (sin_nat_mul_pi 5) (by push_cast; /-> ⊢ x.1 - (w.1 + -1 * (5 * π - θ1)) = x.1 - (w.1 + 1 * θ1) + 5 * π -/ ring)⟩
  obtain ⟨ω, ℓ, av, l0, l1, a1, pw, ax, oy⟩ : ∃ ω ℓ av, 0 ≤ ℓ ∧ ℓ ≤ av ∧ av ≤ 1 ∧ sin (w.1 - ω) = 0 ∧ At x P (ω + ε * θ1) av ∧ On y (P + ℓ • dir (ω + ε * θ1)) := by
    obtain ⟨av, a0, a1, ax⟩ := ox.at px
    --> av : ℝ;  a0 : 0 ≤ av;  a1 : av ≤ 1;  ax : At x P (ω + ε * θ1) av
    obtain ⟨ℓ, l0, l1, oy⟩ := ax.child hy
    --> ℓ : ℝ;  l0 : av - 1 ≤ ℓ;  l1 : ℓ ≤ av;  oy : On y (P + ℓ • dir (ω + ε * θ1))
    rcases le_total 0 ℓ with c | c
    --> c : 0 ≤ ℓ
    · exact ⟨ω, ℓ, av, c, l1, a1, pw, ax, oy⟩
    --> c : ℓ ≤ 0
    have d : dir (ω - π + ε * θ1) = -dir (ω + ε * θ1) := dir_odd (Or.inr rfl) 0 (by push_cast; /-> ⊢ ω - π + ε * θ1 = ω + ε * θ1 + -1 * ((2 * 0 + 1) * π) -/ ring)
    exact ⟨ω - π, -ℓ, 1 - av, by linarith, by linarith, by linarith, par_add pw sin_pi (by ring), ax.flip d, by rwa [d, neg_smul_neg]⟩
  obtain ⟨cv, c0, c1, aw⟩ := ow.at pw
  --> c0✝ : 0 ≤ cv✝;  c1✝ : cv✝ ≤ 1;  aw✝ : At w P w.1 cv✝;  aw : At w P ω cv
  obtain ⟨I, hI, hz⟩ := children F (hj.trans (by decide)) hε t1 ax.2.1
  --> hI✝ : ∀ t < T, IsCompact (I✝ t) ∧ I✝ t ⊆ Ang (lo (nxt j0 + t)) (wd (nxt j0 + t)) ∧ ∫⁻ (θ : ℝ) in I✝ t, ENNReal.ofReal |sin θ| ≤ ENNReal.ofReal (↑(wt (nxt j0 + t)) / ↑WS)
  --> hz✝ : ∀ (z : St), Ok z → ∃ t < T, ∃ θ ∈ I✝ t, sin (z.1 - (w.1 + 1 * θ)) = 0 ∧ Tau (nxt j0 + t) (tau 1 z)
  --> hθ : θ1✝ ∈ I✝ t
  --> hI : ∀ t < T, IsCompact (I t) ∧ I t ⊆ Ang (lo (nxt j + t)) (wd (nxt j + t)) ∧ … ≤ ENNReal.ofReal (↑(wt (nxt j + t)) / ↑WS)
  --> hz : ∀ (z : St), Ok z → ∃ t < T, ∃ θ ∈ I t, sin (z.1 - (ω + ε * θ1 + ε * θ)) = 0 ∧ Tau (nxt j + t) (tau ε z)
  obtain ⟨t, ht, θ2, hθ, par, t2⟩ := hz y oy.1
  --> ht✝ : t✝ < T;  hθ✝ : θ1✝ ∈ I✝ t✝;  t1✝ : Tau (nxt j0 + t✝) (tau 1 x);  hj✝ : nxt j0 + t✝ < J
  --> i2✝ : θ1✝ ∈ Ang (lo (nxt j0 + t✝)) (wd (nxt j0 + t✝));  θ2 : ℝ;  hθ : θ2 ∈ I t
  --> par : sin (y.1 - (ω + ε * θ1 + ε * θ2)) = 0;  t2 : Tau (nxt j + t) (tau ε y)
  obtain ⟨ev, e0, e1, ay⟩ := oy.at par
  --> ev : ℝ;  e0 : 0 ≤ ev;  e1 : ev ≤ 1;  ay : At y (P + ℓ • dir (ω + ε * θ1)) (ω + ε * θ1 + ε * θ2) ev
  obtain ⟨a, ha, ia⟩ := In.ex NA c0 c1
  --> a : ℕ;  ha : a < NA;  ia : In NA a cv
  obtain ⟨e, he, ie⟩ := In.ex N e0 e1
  --> e : ℕ;  he : e < N;  ie : In N e ev
  obtain ⟨l, hl, il⟩ := In.ex N l0 (l1.trans a1)
  --> l : ℕ;  hl : l < N;  il : In N l ℓ
  have hN := rpos N
  --> hN : 0 < ↑N
  obtain ⟨b, hb, ib⟩ := cell (N - 1 - l) (mul_nonneg (sub_nonneg.2 l1) hN.le) (by rw [cast_rev hl]; /-> ⊢ (av - ℓ) * ↑N ≤ ↑N - 1 - ↑l + 1 -/ nlinarith only [il.1, a1, hN])
  --> b : ℕ;  hb : b ≤ N - 1 - l;  ib : ↑b ≤ (av - ℓ) * ↑N ∧ (av - ℓ) * ↑N ≤ ↑b + 1
  exact ⟨j, a, l, t, e, _, hj, ha, hl, ht, he, Nat.div_le_div_right hb, _, _, ev,
    ⟨P, ω, ε, cv, θ1, ℓ, _, θ2, hε, rfl, rfl, aw, ax.move ℓ, ay, ia, i2, by simpa using il, In.coarse (n := N) ib QA NA, (hI t ht).2.1 hθ, t2⟩, ie⟩

def dens : ℝ := GS / (unit * (VD + 1))

def cert (F : Facts) : Cert Nb (ENNReal.ofReal dens • volume) where
  lam := ENNReal.ofReal √(VD / (VD + 1))
  c0 := ENNReal.ofReal dens * ENNReal.ofReal unit
  C := (LS * WM * GS : ℕ)
  β y u := LS * prepay y u
  G w x y := G F w x y
  lam_lt := ENNReal.ofReal_lt_one.2 ((sqrt_lt' one_pos).2 (by rw [one_pow, div_lt_one (by positivity)]; /-> ⊢ ↑VD < ↑VD + 1 -/ simp))
  c0_pos := by have := unit_pos; have := rpos GS; unfold dens; /-> this✝ : 0 < unit;  this : 0 < ↑GS  ⊢ ENNReal.ofReal (↑GS / (unit * (↑VD + 1))) * ENNReal.ofReal unit ≠ 0 -/ positivity
  c0_ne := by finiteness
  C_ne := ENNReal.natCast_ne_top _
  meas y := (prepay_meas y).const_mul _
  step w x y hx hy _ := by
    --> ⊢ ∃ W ≤ ↑(LS * WM * GS), ENNReal.ofReal dens * ENNReal.ofReal unit + ∫⁻ (t : St) in (Nb x ∪ Nb y)ᶜ, ↑LS * prepay y t ∂ENNReal.ofReal dens • volume + ∫⁻ (t : St) in Nb y \ (Nb w ∪ Nb x), ↑(G F x y t) ∂ENNReal.ofReal dens • volume ≤ ENNReal.ofReal √(↑VD / (↑VD + 1)) ^ 2 * W ∧ ∀ (Λ : ℝ), 0 ≤ Λ → W * ENNReal.ofReal (1 - rexp (-Λ)) ≤ ENNReal.ofReal Λ * ↑(G F w x y) + ↑LS * prepay w y
    obtain ⟨j, a, l, t, e, b, h⟩ := rep_ex F hx hy
    --> j a l t e b : ℕ;  h : Rep w x y j a l t e b
    obtain ⟨j, a, l, t, e, b, h, hG⟩ : ∃ j a l t e b, Rep w x y j a l t e b ∧ G F w x y = lin b (Gk F j a l t e) :=
      Nat.sInf_mem (s := {g | ∃ j a l t e b, Rep w x y j a l t e b ∧ g = lin b (Gk F j a l t e)}) ⟨_, j, a, l, t, e, b, h, rfl⟩
    have st := step_le F h
    --> st : (ENNReal.ofReal unit + ↑LS * ∫⁻ (u : St) in (Nb x ∪ Nb y)ᶜ, prepay y u) + ∫⁻ (z : St) in Nb y \ (Nb w ∪ Nb x), ↑(G F x y z) ≤ ENNReal.ofReal (unit * ↑VD * ↑(lin b (Wk F j a l t e)))
    obtain ⟨hj, ha, hl, ht, he, hb, Q, v, ev, ⟨P, ω, ε, cv, θ1, ℓ, av, θ2, hε, rfl, -, aw, -, ay, i1, i2, i3, -, i5, -⟩, ie⟩ := h
    --> h : Rep w x y j✝ a✝ l✝ t✝ e✝ b✝;  hj : j < JH;  ha : a < NA;  hl : l < N;  ht : t < T;  he : e < N
    --> hb : b ≤ (N - 1 - l) / QA;  v : ℝ × ℝ;  ev : ℝ;  ie : In N e ev;  P : ℝ × ℝ;  ω ε cv θ1 ℓ av θ2 : ℝ
    --> hε : Sign ε;  aw : At w P ω cv;  ay : At y (P + ℓ • dir (ω + ε * θ1)) (ω + ε * θ1 + ε * θ2) ev
    --> i1 : In NA a cv;  i2 : θ1 ∈ Ang (lo j) (wd j);  i3 : In N l ((-1) ^ 0 * ℓ)
    --> i5 : θ2 ∈ Ang (lo (nxt j + t)) (wd (nxt j + t))
    have hJ : j < J := hj.trans (by decide)
    have hk : b / RK + 1 < K := ((knot_lt hb).trans_le (knots_le _)).succ_le.trans_lt (by decide)
    have w0 : Wk F j a l t e (b / RK) < WM := V_lt F (by omega) (nxt_lt F hJ ht) he _
    have w1 : Wk F j a l t e (b / RK + 1) < WM := V_lt F hk (nxt_lt F hJ ht) he _
    have u := unit_pos
    --> u : 0 < unit
    refine ⟨(lin b (Wk F j a l t e) * GS : ℕ), Nat.cast_le.2 (Nat.mul_le_mul_right _ ((mix_le b w0.le w1.le).trans (mix_same ..))), ?_, fun Λ hΛ => ?_⟩
    --> ⊢ … ≤ … * ↑(lin b (Wk F j a l t e) * GS)
    · rw [setLIntegral_smul_measure, setLIntegral_smul_measure, smul_eq_mul, smul_eq_mul, lintegral_const_mul' _ _ (ENNReal.natCast_ne_top _), ← mul_add, ← mul_add]
      --> ⊢ ENNReal.ofReal dens * ((ENNReal.ofReal unit + ↑LS * ∫⁻ (a : St) in (Nb x ∪ Nb y)ᶜ, prepay y a) + ∫⁻ (a : St) in Nb y \ (Nb w ∪ Nb x), ↑(G F x y a)) ≤ …
      refine (mul_le_mul' le_rfl st).trans_eq ?_
      --> ⊢ ENNReal.ofReal dens * ENNReal.ofReal (unit * ↑VD * ↑(lin b (Wk F j a l t e))) = …
      rw [← ENNReal.ofReal_pow (sqrt_nonneg _), sq_sqrt (by positivity), ← ENNReal.ofReal_natCast, ← ENNReal.ofReal_mul' (by positivity), ← ENNReal.ofReal_mul (by positivity), dens]
      --> ⊢ ENNReal.ofReal (↑GS / (unit * (↑VD + 1)) * …) = ENNReal.ofReal (↑VD / (↑VD + 1) * ↑(lin b (Wk F j a l t e) * GS))
      congr 1; push_cast; /-> ⊢ ↑GS / (unit * (↑VD + 1)) * … = ↑VD / (↑VD + 1) * (↑(lin b (Wk F j a l t e)) * ↑GS) -/ field_simp
    --> Λ : ℝ;  hΛ : 0 ≤ Λ  ⊢ ↑(lin b (Wk F j a l t e) * GS) * ENNReal.ofReal (1 - rexp (-Λ)) ≤ …
    obtain ⟨s1, -, s3⟩ := (sbase_spec F j (nxt j + t) a l).choose_spec
    --> s1 : ∀ (e : ℕ), ⋯.choose e < NL
    --> s3 : ∀ {e : ℕ} {x y c ℓ v ω ε : ℝ} {P : ℝ × ℝ} {w u : St}, j < J → nxt j + t < J → Sign ε → At w P ω c → At u (P + ℓ • dir (ω + ε * x)) (ω + ε * x + ε * y) v → x ∈ Ang (lo j) (wd j) → y ∈ Ang (lo (nxt j + t)) (wd (nxt j + t)) → In NA a c → In N l ℓ → In N e v → ↑(beta (⋯.choose e)) ≤ prepay w u
    rw [← level.eq_1 F] at s1 s3
    --> s1 : ∀ (e : ℕ), level F j (nxt j + t) a l e < NL
    --> s3 : ∀ {e : ℕ} {x y c ℓ v ω ε : ℝ} {P : ℝ × ℝ} {w u : St}, j < J → nxt j + t < J → Sign ε → At w P ω c → … → x ∈ Ang (lo j) (wd j) → … → In NA a c → In N l ℓ → In N e v → ↑(beta (level F j (nxt j + t) a l e)) ≤ prepay w u
    refine le_trans ?_ (add_le_add le_rfl (mul_le_mul' le_rfl (s3 hJ (nxt_lt F hJ ht) hε aw ay i2 i5 i1 (by simpa using i3) ie)))
    --> ⊢ … ≤ ENNReal.ofReal Λ * ↑(G F w x y) + ↑LS * ↑(beta (level F j (nxt j + t) a l e))
    rw [← Nat.cast_mul, hG]
    --> ⊢ … ≤ ENNReal.ofReal Λ * ↑(lin b (Gk F j a l t e)) + ↑(LS * beta (level F j (nxt j + t) a l e))
    refine le_trans ?_ (add_le_add le_rfl (Nat.cast_le.2 (mix_same b _)))
    --> ⊢ … ≤ … + ↑(mix b (beta (level F j (nxt j + t) a l e)) (beta (level F j (nxt j + t) a l e)))
    simp only [← ENNReal.ofReal_natCast]
    --> ⊢ ENNReal.ofReal ↑(lin b (Wk F j a l t e) * GS) * ENNReal.ofReal (1 - rexp (-Λ)) ≤ ENNReal.ofReal Λ * ENNReal.ofReal ↑(lin b (Gk F j a l t e)) + ENNReal.ofReal …
    rw [← ENNReal.ofReal_mul (Nat.cast_nonneg _), ← ENNReal.ofReal_mul hΛ, ← ENNReal.ofReal_add (by positivity) (Nat.cast_nonneg _)]
    --> ⊢ ENNReal.ofReal (↑(lin b (Wk F j a l t e) * GS) * (1 - rexp (-Λ))) ≤ ENNReal.ofReal (Λ * ↑(lin b (Gk F j a l t e)) + …)
    refine ENNReal.ofReal_le_ofReal ?_
    --> ⊢ ↑(lin b (Wk F j a l t e) * GS) * (1 - rexp (-Λ)) ≤ Λ * ↑(lin b (Gk F j a l t e)) + …
    simp only [lin, mix, Gk]
    generalize 2 * RK - (2 * (b % RK) + 1) = p
    --> p : ℕ  ⊢ (long)
    generalize 2 * (b % RK) + 1 = q, 1024 - dip b = r
    --> q r : ℕ
    --> ⊢ ↑(r * (p * Wk F j a l t e (b / RK) + q * Wk F j a l t e (b / RK + 1)) * GS) * (1 - rexp (-Λ)) ≤ Λ * ↑(r * (p * Gt (level F j (nxt j + t) a l e * WM + Wk F j a l t e (b / RK)) + q * Gt (level F j (nxt j + t) a l e * WM + Wk F j a l t e (b / RK + 1)))) + ↑(r * (p * beta (level F j (nxt j + t) a l e) + q * beta (level F j (nxt j + t) a l e)))
    push_cast
    --> ⊢ ↑r * (↑p * ↑(Wk F j a l t e (b / RK)) + ↑q * ↑(Wk F j a l t e (b / RK + 1))) * ↑GS * (1 - rexp (-Λ)) ≤ Λ * (↑r * (↑p * ↑(Gt …) + ↑q * ↑(Gt …))) + ↑r * (↑p * ↑(beta (level F j (nxt j + t) a l e)) + ↑q * ↑(beta (level F j (nxt j + t) a l e)))
    linarith only [mul_le_mul_of_nonneg_left (tangent_line F (s1 e) w0 hΛ) (mul_nonneg r.cast_nonneg p.cast_nonneg),
      mul_le_mul_of_nonneg_left (tangent_line F (s1 e) w1 hΛ) (mul_nonneg r.cast_nonneg q.cast_nonneg)]

def place (L : ℝ) (u : Fin 3 → ℝ) : St := (spread * π * u 2, L * u 0, L * u 1)
lemma place_meas (L : ℝ) : Measurable (place L) := by unfold place; /-> ⊢ Measurable fun u => (spread * π * u 2, L * u 0, L * u 1) -/ fun_prop
lemma place_vol {L : ℝ} (hL : 0 < L) : volume.map (place L) = ENNReal.ofReal (spread * π * (L * L))⁻¹ • volume := by
  have h := ((MeasurePreserving.id (volume : Measure ℝ)).prod (volume_preserving_finTwoArrow ℝ)).comp (volume_preserving_piFinSuccAbove (fun _ : Fin 3 => ℝ) 2)
  --> h : MeasurePreserving (Prod.map id ⇑MeasurableEquiv.finTwoArrow ∘ ⇑(MeasurableEquiv.piFinSuccAbove (fun x => ℝ) 2)) volume (volume.prod volume)
  have hs := mul_pos spread_pos pi_pos
  --> hs : 0 < spread * π
  rw [show place L = Prod.map (spread * π * ·) (Prod.map (L * ·) (L * ·)) ∘ (Prod.map id MeasurableEquiv.finTwoArrow ∘ MeasurableEquiv.piFinSuccAbove (fun _ : Fin 3 => ℝ) 2) from rfl,
    ← Measure.map_map (by fun_prop) h.measurable, h.map_eq]
  --> ⊢ Measure.map (Prod.map (fun x => spread * π * x) (Prod.map (fun x => L * x) fun x => L * x)) (volume.prod volume) = …
  simp only [Measure.volume_eq_prod]
  --> ⊢ Measure.map … (volume.prod (volume.prod volume)) = … • volume.prod (volume.prod volume)
  rw [← Measure.map_prod_map _ _ (by fun_prop) (by fun_prop), ← Measure.map_prod_map _ _ (by fun_prop) (by fun_prop), map_volume_mul_left hs.ne', map_volume_mul_left hL.ne']
  --> ⊢ (ENNReal.ofReal |(spread * π)⁻¹| • volume).prod ((ENNReal.ofReal |L⁻¹| • volume).prod (ENNReal.ofReal |L⁻¹| • volume)) = …
  simp only [Measure.prod_smul_left, Measure.prod_smul_right, smul_smul, abs_inv, abs_of_pos hL, abs_of_pos hs]
  --> ⊢ (ENNReal.ofReal L⁻¹ * ENNReal.ofReal L⁻¹ * ENNReal.ofReal (spread * π)⁻¹) • volume.prod (volume.prod volume) = …
  repeat rw [← ENNReal.ofReal_mul (by positivity)]
  --> ⊢ ENNReal.ofReal (L⁻¹ * L⁻¹ * (spread * π)⁻¹) • volume.prod (volume.prod volume) = …
  congr 2; /-> ⊢ L⁻¹ * L⁻¹ * (spread * π)⁻¹ = (spread * π * (L * L))⁻¹ -/ field_simp

lemma on_wire {L : ℝ} {u : Fin 3 → ℝ} (hu : u ∈ Icc 0 1) {p : Space} (h : p ∈ wire L u) : On (place L u) (p 0, p 1) := by
  have hs := mul_pos spread_pos pi_pos
  --> hs : 0 < spread * π
  obtain ⟨a, b, ha, hb, hab, rfl⟩ := h
  --> a b : ℝ;  ha : 0 ≤ a;  hb : 0 ≤ b;  hab : a + b = 1
  --> ⊢ On (place L u) ((a • (!₂[L * u 0, L * u 1] - !₂[cos (spread * π * u 2) / 2, sin (spread * π * u 2) / 2]) + b • (!₂[L * u 0, L * u 1] + !₂[cos (spread * π * u 2) / 2, sin (spread * π * u 2) / 2])).ofLp 0, (a • (!₂[L * u 0, L * u 1] - !₂[cos (spread * π * u 2) / 2, sin (spread * π * u 2) / 2]) + b • (!₂[L * u 0, L * u 1] + !₂[cos (spread * π * u 2) / 2, sin (spread * π * u 2) / 2])).ofLp 1)
  obtain rfl : a = 1 - b := by linarith
  --> ⊢ On (place L u) (((1 - b) • … + …).ofLp 0, ((1 - b) • … + …).ofLp 1)
  refine ⟨⟨mul_nonneg hs.le (hu.1 2), mul_le_of_le_one_right hs.le (hu.2 2)⟩, b - 1 / 2, ⟨by linarith, by linarith⟩, ?_⟩
  --> ⊢ … = (place L u).2 + (b - 1 / 2) • dir (place L u).1
  ext <;> simp [place, dir] <;> ring

theorem claim (F : Facts) (bound : ℝ) (hb : bound ≤ dens * (spread * π)) : Claim bound := by
  intro ρ h0 h1
  --> ρ : ℝ;  h0 : 0 < ρ;  h1 : ρ < bound  ⊢ Filter.Tendsto (joined ρ) Filter.atTop (nhds 0)
  have hs := mul_pos spread_pos pi_pos
  --> hs : 0 < spread * π
  let L := fun n : ℕ => √((n + 2) / ρ)
  let cube : Measure (Fin 3 → ℝ) := volume.restrict (Icc 0 1)
  have : IsProbabilityMeasure cube := ⟨by simp [cube, volume_Icc_pi]⟩
  let μ := fun n => cube.map (place (L n))
  have : ∀ n, IsProbabilityMeasure (μ n) := fun n => Measure.isProbabilityMeasure_map (place_meas _).aemeasurable
  have lim := subcritical Nb_meas (cert F) Nb_symm μ (fun n s => ?_) (ENNReal.ofReal dens * (volume (Icc 0 (spread * π)) * volume (Metric.closedBall (0 : ℝ × ℝ) 1)))
    (ENNReal.mul_ne_top ENNReal.ofReal_ne_top (ENNReal.mul_ne_top measure_Icc_lt_top.ne measure_closedBall_lt_top.ne)) fun y => mul_le_mul' le_rfl (Nb_vol y)
  --> lim : Filter.Tendsto (fun n => (Measure.pi fun x => μ n) {ω | Relation.ReflTransGen (fun i j => ω j ∈ Nb (ω i)) 0 1}) Filter.atTop (nhds 0)
  · refine squeeze_zero (fun n => measureReal_nonneg) (fun n => ENNReal.toReal_mono (measure_ne_top _ _) ?_) ((ENNReal.tendsto_toReal ENNReal.zero_ne_top).comp lim)
    --> n : ℕ
    --> ⊢ volume {u | u ∈ Icc 0 1 ∧ Relation.ReflTransGen (fun i j => (wire (√((↑n + 2) / ρ)) (u i) ∩ wire (√((↑n + 2) / ρ)) (u j)).Nonempty) 0 1} ≤ (Measure.pi fun x => μ n) {ω | Relation.ReflTransGen (fun i j => ω j ∈ Nb (ω i)) 0 1}
    have mp := measurePreserving_pi (fun _ : Fin (n + 2) => cube) (fun _ => μ n) fun _ => ⟨place_meas (L n), rfl⟩
    --> mp : MeasurePreserving (fun a i => place (L n) (a i)) (Measure.pi fun x => cube) (Measure.pi fun x => μ n)
    rw [← mp.map_eq]
    --> ⊢ … ≤ (Measure.map (fun a i => place (L n) (a i)) (Measure.pi fun x => cube)) …
    refine le_trans ?_ (Measure.le_map_apply mp.aemeasurable _)
    --> ⊢ … ≤ (Measure.pi fun x => cube) ((fun a i => place (L n) (a i)) ⁻¹' …)
    rw [← Measure.restrict_pi_pi, Measure.restrict_apply' (MeasurableSet.univ_pi fun _ => measurableSet_Icc)]
    --> ⊢ … ≤ (Measure.pi fun x => volume) ((fun a i => place (L n) (a i)) ⁻¹' … ∩ univ.pi fun x => Icc 0 1)
    refine measure_mono (μ := volume) ?_
    --> ⊢ … ⊆ … ∩ univ.pi fun x => Icc 0 1
    rintro u ⟨hu, h⟩
    --> u : Fin (n + 2) → Fin 3 → ℝ;  hu : u ∈ Icc 0 1
    --> h : Relation.ReflTransGen (fun i j => (wire (√((↑n + 2) / ρ)) (u i) ∩ wire (√((↑n + 2) / ρ)) (u j)).Nonempty) 0 1
    --> ⊢ u ∈ (fun a i => place (L n) (a i)) ⁻¹' {ω | Relation.ReflTransGen (fun i j => ω j ∈ Nb (ω i)) 0 1} ∩ univ.pi fun x => Icc 0 1
    exact ⟨Relation.ReflTransGen.mono (fun i j ⟨p, hi, hj⟩ => ⟨_, on_wire ⟨hu.1 i, hu.2 i⟩ hi, on_wire ⟨hu.1 j, hu.2 j⟩ hj⟩) _ _ h, fun i _ => ⟨hu.1 i, hu.2 i⟩⟩
  --> n : ℕ;  s : Set St  ⊢ (↑(n + 2) • μ n) s ≤ (ENNReal.ofReal dens • volume) s
  · refine (mul_le_mul' le_rfl (Measure.map_mono Measure.restrict_le_self (place_meas (L n)) s)).trans ?_
    --> ⊢ ↑(n + 2) * (Measure.map (place (L n)) volume) s ≤ (ENNReal.ofReal dens • volume) s
    rw [place_vol (by positivity), mul_self_sqrt (by positivity), Measure.smul_apply, smul_eq_mul, ← mul_assoc, ← ENNReal.ofReal_natCast, ← ENNReal.ofReal_mul (by positivity)]
    --> ⊢ ENNReal.ofReal (↑(n + 2) * (spread * π * ((↑n + 2) / ρ))⁻¹) * volume s ≤ (ENNReal.ofReal dens • volume) s
    refine mul_le_mul' (ENNReal.ofReal_le_ofReal (le_of_eq_of_le ?_ ((div_le_iff₀ hs).2 (h1.le.trans hb)))) le_rfl
    --> ⊢ ↑(n + 2) * (spread * π * ((↑n + 2) / ρ))⁻¹ = ρ / (spread * π)
    push_cast; /-> ⊢ (↑n + 2) * (spread * π * ((↑n + 2) / ρ))⁻¹ = ρ / (spread * π) -/ field_simp

lemma bound_le {bound s : ℝ} (h : bound * (VD + 1 : ℕ) ≤ (N * N * WS * GS : ℕ) * (s * π)) (e : s = spread) : bound ≤ dens * (spread * π) := by
  refine ((le_div_iff₀ (by positivity)).2 h).trans_eq ?_
  --> ⊢ ↑(N * N * WS * GS) * (s * π) / ↑(VD + 1) = dens * (spread * π)
  rw [e]; unfold dens unit; push_cast; /-> ⊢ ↑N * ↑N * ↑WS * ↑GS * (spread * π) / (↑VD + 1) = ↑GS / (1 / (↑N * ↑N * ↑WS) * (↑VD + 1)) * (spread * π) -/ field_simp

end Numerics
end

theorem main : Facts → Claim (2.962165) := fun F =>
  Numerics.claim F _ (Numerics.bound_le F.2.2.2.2.2.2.2.2.2.2.2.2.2.2.2.2.2.1 (by unfold spread; /-> ⊢ 1 / 1 = 1 -/ norm_num))
```
